# Energy of the molecule C₄H₉N (SMILES NCC1CC1): bounds proved in Lean

## Problem

I want rigorous lower and upper bounds on the ground-state energy of the molecule C₄H₉N (SMILES NCC1CC1), in hartree. It has 40 electrons, whose total spin is free. The Hamiltonian is the nonrelativistic Coulomb one, with fixed point nuclei, and the energy includes their repulsion. The Lean file below gives their positions in bohr.

## Result

The exact value is between -220.449 and -211.1711. The bounds differ by 4.2% of the size of the lower one.

## The claim in Lean 4

```lean
import Mathlib

open MeasureTheory

abbrev Space := EuclideanSpace ℝ (Fin 3)

/-- `N` quantum particles: their masses, their potential energy, and a condition on their wave function. -/
structure Particles (N : ℕ) where
  mass : Fin N → ℝ
  potential : (Fin N → Space) → ℝ
  Allowed : ((Fin N → Space) → ℝ) → Prop

def Particles.IsState {N : ℕ} (S : Particles N) (ψ : (Fin N → Space) → ℝ) : Prop :=
  ContDiff ℝ (⊤ : ℕ∞) ψ ∧ HasCompactSupport ψ ∧ S.Allowed ψ ∧ ∫ x, ψ x ^ 2 = 1

noncomputable def kinetic {N : ℕ} (mass : Fin N → ℝ) (ψ : (Fin N → Space) → ℝ)
    (x : Fin N → Space) : ℝ :=
  ∑ i, ∑ k, fderiv ℝ ψ x (Pi.single i (EuclideanSpace.single k 1)) ^ 2 / (2 * mass i)

noncomputable def Particles.energy {N : ℕ} (S : Particles N) (ψ : (Fin N → Space) → ℝ) : ℝ :=
  ∫ x, (kinetic S.mass ψ x + S.potential x * ψ x ^ 2)

noncomputable def Particles.groundEnergy {N : ℕ} (S : Particles N) : ℝ :=
  sInf (S.energy '' {ψ | S.IsState ψ})

/-- The Pauli principle for electrons, of which the first `up` have spin up and the rest spin down. -/
def Pauli {N : ℕ} (up : ℕ) (ψ : (Fin N → Space) → ℝ) : Prop :=
  ∀ i j : Fin N, i ≠ j → (i.val < up ↔ j.val < up) → ∀ x, ψ (x ∘ Equiv.swap i j) = -ψ x

/-- The Coulomb energy of electrons at `x`, among nuclei given as (charge, position). -/
noncomputable def coulomb {N : ℕ} (nuclei : List (ℝ × Space)) (x : Fin N → Space) : ℝ :=
  ∑ i, ((∑ j ∈ Finset.Iio i, 1 / ‖x i - x j‖) - (nuclei.map fun n => n.1 / ‖x i - n.2‖).sum)

/-- The Coulomb repulsion of the nuclei, with each pair counted once. -/
noncomputable def nuclearRepulsion : List (ℝ × Space) → ℝ
  | [] => 0
  | n :: rest => (rest.map fun m => n.1 * m.1 / ‖n.2 - m.2‖).sum + nuclearRepulsion rest

/-- `N` electrons, `up` of them with spin up, among fixed nuclei. -/
noncomputable def molecule (N up : ℕ) (nuclei : List (ℝ × Space)) : Particles N where
  mass _ := 1
  potential x := coulomb nuclei x + nuclearRepulsion nuclei
  Allowed := Pauli up

/-- The same particles, with a further condition on their wave function. -/
def Particles.restrict {N : ℕ} (S : Particles N) (P : ((Fin N → Space) → ℝ) → Prop) : Particles N :=
  { S with Allowed := fun ψ => S.Allowed ψ ∧ P ψ }

/-- The same particles, with `V` added to their potential energy. -/
def Particles.perturb {N : ℕ} (S : Particles N) (V : (Fin N → Space) → ℝ) : Particles N :=
  { S with potential := fun x => S.potential x + V x }

/-- The energy levels, by the min-max principle. They are counted from 0, with multiplicity. -/
noncomputable def Particles.level {N : ℕ} (S : Particles N) (k : ℕ) : ℝ :=
  sInf {E | ∃ ψ : Fin (k + 1) → (Fin N → Space) → ℝ, ∀ c : Fin (k + 1) → ℝ, ∑ a, c a ^ 2 = 1 →
    S.IsState (∑ a, c a • ψ a) ∧ S.energy (∑ a, c a • ψ a) ≤ E}

noncomputable def mean {N : ℕ} (f ψ : (Fin N → Space) → ℝ) : ℝ :=
  ∫ x, f x * ψ x ^ 2

/-- The value of `A` in the ground state, or its least value if there are several: the lower limit of
`A ψ` as the energy of `ψ` tends to the lowest. -/
noncomputable def Particles.groundValue {N : ℕ} (S : Particles N) (A : ((Fin N → Space) → ℝ) → ℝ) : ℝ :=
  sSup {a | ∃ ε > 0, ∀ ψ, S.IsState ψ → S.energy ψ ≤ S.groundEnergy + ε → a ≤ A ψ}

noncomputable def nuclei : List (ℝ × Space) :=
  [(7, !₂[0.047, 0.511, -3.929]), (6, !₂[0.425, -1.135, -1.759]), (6, !₂[-0.905, -0.268, 0.629]),
   (6, !₂[0.307, 1.702, 2.266]), (6, !₂[0.12, -0.974, 3.172]), (1, !₂[-1.821, 0.621, -4.354]),
   (1, !₂[0.642, 2.286, -3.506]), (1, !₂[-0.242, -3.021, -2.286]), (1, !₂[2.46, -1.248, -1.416]),
   (1, !₂[-2.946, -0.187, 0.441]), (1, !₂[-0.875, 3.114, 3.145]), (1, !₂[2.147, 2.398, 1.723]),
   (1, !₂[1.828, -2.086, 3.236]), (1, !₂[-1.196, -1.406, 4.67])]

noncomputable def quantity : ℝ :=
  (molecule 40 20 nuclei).groundEnergy

def Claim (bound : ℝ) : Prop :=
  bound ≤ quantity
```

## Numerical facts

These assertions were checked in ball arithmetic. The proof assumes them, as the proposition `Facts` about exact real numbers, with their definitions in the namespace `Numerics`. A body of `...` stands for an array in the certificate.

```python
# Left out here: 93 repetitive lines, which define qm_gauss_derivative, qm_gauss_coefficient, qm_boys_down, qm_hermite_coulomb, qm_expansion, qm_product, qm_overlap, qm_slopes, qm_triple, qm_cell, qm_below_gaussian, qm_below_shell and more.

def nZ(a: Nat) -> Real:
    return real(7) if a == 0 else real(6) if a == 1 else real(6) if a == 2 else real(6) if a == 3 else real(6) if a == 4 else real(1) if a == 5 else real(1) if a == 6 else real(1) if a == 7 else real(1) if a == 8 else real(1) if a == 9 else real(1) if a == 10 else real(1) if a == 11 else real(1) if a == 12 else real(1)
@table(14, 3)
def nX(a: Nat, k: Nat) -> Real:
    return (real(0.047) if k == 0 else real(0.511) if k == 1 else real(-3.929)) if a == 0 else (real(0.425) if k == 0 else real(-1.135) if k == 1 else real(-1.759)) if a == 1 else (real(-0.905) if k == 0 else real(-0.268) if k == 1 else real(0.629)) if a == 2 else (real(0.307) if k == 0 else real(1.702) if k == 1 else real(2.266)) if a == 3 else (real(0.12) if k == 0 else real(-0.974) if k == 1 else real(3.172)) if a == 4 else (real(-1.821) if k == 0 else real(0.621) if k == 1 else real(-4.354)) if a == 5 else (real(0.642) if k == 0 else real(2.286) if k == 1 else real(-3.506)) if a == 6 else (real(-0.242) if k == 0 else real(-3.021) if k == 1 else real(-2.286)) if a == 7 else (real(2.46) if k == 0 else real(-1.248) if k == 1 else real(-1.416)) if a == 8 else (real(-2.946) if k == 0 else real(-0.187) if k == 1 else real(0.441)) if a == 9 else (real(-0.875) if k == 0 else real(3.114) if k == 1 else real(3.145)) if a == 10 else (real(2.147) if k == 0 else real(2.398) if k == 1 else real(1.723)) if a == 11 else (real(1.828) if k == 0 else real(-2.086) if k == 1 else real(3.236)) if a == 12 else (real(-1.196) if k == 0 else real(-1.406) if k == 1 else real(4.67))
eNuc = sum(nZ(a) * nZ(b) / sqrt(sum((nX(a, k) - nX(b, k)) ** 2 for k in range(3))) for a in range(14) for b in range(a))
rtPi = sqrt(pi)
# Overlap, Laplacian, squared Laplacian and Coulomb integrals of unit-charge Gaussians.
def gN(s: Real, r: Real) -> Real:
    return exp(-r / s) / sqrt(pi * s) ** 3
def gL(s: Real, r: Real) -> Real:
    return (4 * r / s - 6) / s * gN(s, r)
def gLL(s: Real, r: Real) -> Real:
    return (16 * r ** 2 / s ** 4 - 80 * r / s ** 3 + 60 / s ** 2) * gN(s, r)
def gC(s: Real, r: Real) -> Real:
    return erf(sqrt(r / s)) / sqrt(r) if s < r * 1000003 else 2 / (rtPi * sqrt(s)) * boys(0, r / s)
def gMean(s: Real, t: Real, x: Real, y: Real) -> Real:
    return (t * x + s * y) / (s + t)
def gSq(x: Real, y: Real, z: Real) -> Real:
    return x * x + y * y + z * z
def gGrow(u: Real, s: Real, r: Real) -> Real:
    d = 1 - u * s
    return exp(u / d * r) / sqrt(d) ** 3

def nVD() -> Nat: ...
nV = nVD()
def nCD() -> Nat: ...
nC = nCD()
def nPD() -> Nat: ...
nP = nPD()
def nBD() -> Nat: ...
nB = nBD()
def bmD() -> Nat: ...
bm = bmD()
def bnD() -> Nat: ...
bn = bnD()
def nOD() -> Nat: ...
nO = nOD()
def nYD() -> Nat: ...
nY = nYD()
def own(b: Nat) -> Nat: ...
def gs(b: Nat) -> Real: ...
def gxD(b: Nat, k: Nat) -> Real: ...
def gv(b: Nat) -> Real: ...
def orb(A: Nat, p: Nat, i: Nat) -> Real: ...
def occ(j: Nat, i: Nat) -> Real: ...
def evec(A: Nat, j: Nat, p: Nat) -> Real: ...
def eval1(A: Nat, j: Nat) -> Real: ...
def occW(j: Nat) -> Real: ...
nE = 5 * bn + nO
nT = nE + nC
nF = nE + nB
@table(nB,3)
def gx(b: Nat, k: Nat) -> Real:
    return nX(own(b), k) if b < nV else gxD(b, k)
assert all(0 < gs(b) for b in range(nB)) and all(own(b) < 14 for b in range(nV)) and nV <= nC and nC + nP <= nB and 5 * bm <= nP and bm <= bn and 0 < bm
@table(nB,nB)
def gS(a: Nat, b: Nat) -> Real:
    return gN(gs(a) + gs(b), gSq(gx(a, 0) - gx(b, 0), gx(a, 1) - gx(b, 1), gx(a, 2) - gx(b, 2)))
@table(nP,nP)
def pw(p: Nat, q: Nat) -> Real:
    return gs(nC + p) * gs(nC + q) / (gs(nC + p) + gs(nC + q))
@table(nP,nP,3)
def pP(p: Nat, q: Nat, k: Nat) -> Real:
    return gMean(gs(nC + p), gs(nC + q), gx(nC + p, k), gx(nC + q, k))
@table(nE,nP)
def fE(j: Nat, i: Nat) -> Real:
    return sum(evec(j // bn, j % bn, p) * orb(j // bn, p, i) for p in range(bn)) if j < 5 * bn else occ(j - 5 * bn, i)
def fM(j: Nat) -> Real:
    return eval1(j // bn, j % bn) if j < 5 * bn else occW(j - 5 * bn)
def vLimD() -> Real: ...
vLim = vLimD()
def cKinD() -> Real: ...
cKin = cKinD()
def sKD() -> Real: ...
sK = sKD()
def cKD() -> Real: ...
cK = cKD()

def nWD() -> Nat: ...
nW = nWD()
def nRD() -> Nat: ...
nR = nRD()
def wRD() -> Real: ...
wR = wRD()
def wc(k: Nat) -> Real: ...
def wb(k: Nat) -> Real: ...
def tv(A: Nat, B: Nat, k: Nat) -> Real: ...
def tc(A: Nat, B: Nat) -> Real: ...
def xSlo(A: Nat, k: Nat, i: Nat) -> Real: ...
def xShi(A: Nat, k: Nat, i: Nat) -> Real: ...
def xS(A: Nat, k: Nat, i: Nat) -> Real:
    return xSlo(A, k, i) + 256 * xShi(A, k, i)
def xAlo(A: Nat, k: Nat, i: Nat) -> Real: ...
def xAhi(A: Nat, k: Nat, i: Nat) -> Real: ...
def xA(A: Nat, k: Nat, i: Nat) -> Real:
    return xAlo(A, k, i) + 256 * xAhi(A, k, i)
muK = 1 / sqrt(sK + sK)
assert 0 < sK and 0 < cK and cK < 1 and 0 < nR and 0 < wR and 0 < nW and 1 <= 2 * wb(0) * wR ** 2 and all(wb(k) <= wb(0) for k in range(nW))
def wr(i: Nat) -> Real:
    return wR * i / nR
assert all(wr(i + 1) <= sum(min(wc(k) * exp(wb(k) * wr(i) ** 2), wc(k) * exp(wb(k) * wr(i + 1) ** 2)) for k in range(nW)) * (1 - cK * erf(muK * wr(i + 1))) for i in range(nR))
assert wR <= (1 - cK) * sum((wc(k) if k == 0 else min(0, wc(k))) * exp(wb(k) * wR ** 2) for k in range(nW))
assert all(0 <= wb(0) and wb(0) * 2 * pw(A * bm + p, A * bm + q) < 1 for A in range(5) for p in range(bm) for q in range(bm))
def uv(A: Nat, B: Nat, k: Nat) -> Real:
    return tv(A, B, k) - tv(B, A, k)
def zs(A: Nat, p: Nat, q: Nat) -> Real:
    return pw(A * bm + p, A * bm + q)
@table(5,5,bm,bm,3)
def zP(A: Nat, B: Nat, p: Nat, q: Nat, k: Nat) -> Real:
    return pP(A * bm + p, A * bm + q, k) + zs(A, p, q) * uv(A, B, k) / 2
@table(5,5,bm,bm)
def zS(A: Nat, B: Nat, p: Nat, q: Nat) -> Real:
    return gS(nC + (A * bm + p), nC + (A * bm + q)) * exp(sum(uv(A, B, k) * pP(A * bm + p, A * bm + q, k) + zs(A, p, q) * uv(A, B, k) ** 2 / 4 for k in range(3)) + (tc(A, B) - tc(B, A)))
def zG(A: Nat, B: Nat, p: Nat, r: Nat, q: Nat, s: Nat) -> Real:
    d = gSq(zP(A, B, p, r, 0) - zP(A, B, q, s, 0), zP(A, B, p, r, 1) - zP(A, B, q, s, 1), zP(A, B, p, r, 2) - zP(A, B, q, s, 2))
    return zS(A, B, p, r) * zS(A, B, q, s) * sum(wc(k) * gGrow(wb(k), zs(A, p, r) + zs(A, q, s), d) for k in range(nW))
mm = bm * bm
def zGG(A: Nat, a: Nat, b: Nat) -> Real:
    return sum(zG(A, B, b // bm, a // bm, b % bm, a % bm) for B in range(5))
@table(5,mm,mm)
def zG1(A: Nat, a: Nat, b: Nat) -> Real:
    return zGG(A, a, b) if b <= a else 0
@table(5,mm,mm)
def zG2(A: Nat, a: Nat, b: Nat) -> Real:
    return zG1(A, max(a, b), min(a, b))
# Certificates are stored by symmetry, and by columns.
def xUD() -> Real: ...
xU = xUD()
nS = bm * (bm + 1) // 2
def pk(p: Nat, q: Nat) -> Nat:
    return max(p, q) * (max(p, q) + 1) // 2 + min(p, q)
@table(5,bm,bm,mm)
def zX(A: Nat, p: Nat, q: Nat, k: Nat) -> Real:
    return xU * (xS(A, k, pk(p, q)) if k < nS else xA(A, k - nS, pk(p, q)) if q <= p else -xA(A, k - nS, pk(p, q)))
def zT(A: Nat, p: Nat, i: Nat) -> Real:
    return orb(A, p, A * bm + i)
assert all(orb(A, p, k) == sum(zT(A, p, i) if k == A * bm + i else 0 for i in range(bm)) for A in range(5) for p in range(bm) for k in range(nP))
@table(5,mm,bm,bm)
def zX1(A: Nat, k: Nat, p: Nat, j: Nat) -> Real:
    return sum(zX(A, p, q, k) * zT(A, q, j) for q in range(bm))
@table(5,mm,mm)
def zX2(A: Nat, k: Nat, a: Nat) -> Real:
    return sum(zT(A, p, a // bm) * zX1(A, k, p, a % bm) for p in range(bm))
@table(5,mm,mm)
def zX3(A: Nat, k: Nat, b: Nat) -> Real:
    return sum(zX2(A, k, a) * zG2(A, b, a) for a in range(mm))
@table(5,mm,mm)
def zX4(A: Nat, k: Nat, l: Nat) -> Real:
    return sum(zX3(A, k, b) * zX2(A, l, b) for b in range(mm)) if l <= k else 0
assert all(psd(mm, lambda k, l: (1 if k == l else 0) - zX4(A, max(k, l), min(k, l))) for A in range(5))

def qS(t: Nat, A: Nat, k: Nat) -> Real: ...
def qn(t: Nat, A: Nat) -> Nat: ...
def qmaxD() -> Nat: ...
qmax = qmaxD()
def qUD() -> Real: ...
qU = qUD()
def qDlo(t: Nat, A: Nat, k: Nat, a: Nat) -> Real: ...
def qDhi(t: Nat, A: Nat, k: Nat, a: Nat) -> Real: ...
def qD(t: Nat, A: Nat, k: Nat, a: Nat) -> Real:
    return qDlo(t, A, k, a) + 256 * qDhi(t, A, k, a)
def qE(t: Nat, A: Nat, k: Nat, a: Nat) -> Real: ...
def qc(A: Nat, k: Nat) -> Real: ...
nn = bn * bn
# Factors of the Q, triplet G and singlet G multipliers, and the projected interaction.
def qF(t: Nat, A: Nat, a: Nat, k: Nat) -> Real:
    return qE(t, A, k, a) if k < qmax else qS(t, A, k) * qD(t, A, k, a)
@table(3,5,nn,qn(3, 0))
def qT(t: Nat, A: Nat, a: Nat, k: Nat) -> Real:
    return qF(t, A, a, k)
@table(3,5,nn,nn)
def qY1(t: Nat, A: Nat, a: Nat, b: Nat) -> Real:
    return sum(qT(t, A, a, k) * qT(t, A, b, k) for k in range(qn(t, A))) if b <= a else 0
def qY(t: Nat, A: Nat, p: Nat, q: Nat, r: Nat, s: Nat) -> Real:
    return qY1(t, A, max(p * bn + q, r * bn + s), min(p * bn + q, r * bn + s))
def qW0(A: Nat, p: Nat, q: Nat, r: Nat, s: Nat) -> Real:
    return sum(zX(A, p, q, k) * zX(A, r, s, k) for k in range(mm)) if p < bm and q < bm and r < bm and s < bm else 0
@table(5,bn,bn,bn,bn)
def qW1(A: Nat, p: Nat, q: Nat, r: Nat, s: Nat) -> Real:
    return qW0(A, p, q, r, s) if r <= p else 0
def qW(A: Nat, p: Nat, q: Nat, r: Nat, s: Nat) -> Real:
    return qW1(A, p, q, r, s) if r <= p else qW1(A, r, s, p, q)
@table(5,bn,bn,bn,bn)
def qR(A: Nat, p: Nat, q: Nat, r: Nat, s: Nat) -> Real:
    return qW(A, p, q, r, s) / 2 - qY(0, A, p, q, r, s) + 2 * qY(1, A, p, s, r, q) + qY(1, A, p, r, s, q) - qY(2, A, p, r, s, q)
assert all(psd(nn, lambda a, b: qR(A, a // bn, a % bn, b // bn, b % bn) + qR(A, a % bn, a // bn, b % bn, b // bn)) for A in range(5))
def qb(A: Nat, p: Nat, q: Nat) -> Real:
    return sum(qc(A, k) * qT(2, A, p * bn + q, k) for k in range(qn(2, A)))
def qM(A: Nat, p: Nat, r: Nat) -> Real:
    return sum(2 * qY(0, A, p, q, r, q) + 2 * qY(0, A, q, p, q, r) - qY(0, A, p, q, q, r) - qY(0, A, q, p, r, q) - 3 * qY(1, A, p, q, r, q) - qY(2, A, p, q, r, q) for q in range(bn)) - 2 * qb(A, p, r)
def qC(A: Nat) -> Real:
    return sum(4 * qY(0, A, p, q, p, q) - 2 * qY(0, A, p, q, q, p) for p in range(bn) for q in range(bn)) + sum(qc(A, k) ** 2 for k in range(qn(2, A)))
assert all(psd(bn, lambda p, r: qM(A, p, r) - cKin * sum(eval1(A, j) * (evec(A, j, p) * evec(A, j, r)) for j in range(bn))) for A in range(5))
@table(5,bn,nP)
def qO(A: Nat, p: Nat, k: Nat) -> Real:
    return sum(orb(A, p, i) * gS(nC + i, nC + k) for i in range(nP))
assert all(psd(2 * bn, lambda p, q: (1 if p == q else 0) - (1 if p % 2 == q % 2 else 0) * sum(orb(A, q // 2, k) * qO(A, p // 2, k) for k in range(nP))) for A in range(5))

def nID() -> Nat: ...
nI = nID()
def iInf(k: Nat, n: Nat, s: Nat) -> Nat: ...
def iCh(k: Nat, n: Nat, s: Nat) -> Nat: ...
def iEnd(k: Nat, n: Nat, s: Nat) -> Real: ...
def gp(b: Nat) -> Real: ...
def cvB(t: Nat) -> Real: ...
assert all(0 <= gp(b) for b in range(nC))
def cvC(t: Nat, b: Nat) -> Real:
    return gp(b) * gs(b) if t == 0 else -(gv(b) if b < nV else 0) - gp(b)
@table(2,nC)
def cvA(t: Nat, b: Nat) -> Real:
    return cvC(t, b) / sqrt(pi * gs(b)) ** 3
def iNear(k: Nat, n: Nat, b: Nat) -> Real:
    return max(0, max(iEnd(k, n, 0) - gx(b, k) if iInf(k, n, 0) == 0 else 0, gx(b, k) - iEnd(k, n, 1) if iInf(k, n, 1) == 0 else 0))
@table(2,3,nI,nC)
def iF(t: Nat, k: Nat, n: Nat, b: Nat) -> Real:
    return exp(-iNear(k, n, b) ** 2 / gs(b)) if 0 <= cvC(t, b) else exp(-max((iEnd(k, n, 0) - gx(b, k)) ** 2, (iEnd(k, n, 1) - gx(b, k)) ** 2) / gs(b)) if iInf(k, n, 0) == 0 and iInf(k, n, 1) == 0 else 0
@table(2,nI,nC)
def iA(t: Nat, n: Nat, b: Nat) -> Real:
    return cvA(t, b) * iF(t, 0, n, b)
@table(3,nI,nC)
def iK(k: Nat, n: Nat, b: Nat) -> Nat:
    x = iNear(k, n, b) ** 2 / gs(b)
    return 14 if 7 < x else sum(1 if m + 1 < x + x else 0 for m in range(14))
def iT(t: Nat, i: Nat, j: Nat, k: Nat, b: Nat) -> Real:
    return (0 if t == 1 and nV <= b and 12 < iK(0, i, b) + iK(1, j, b) + iK(2, k, b) else iA(t, i, b) * iF(t, 1, j, b) * iF(t, 2, k, b)) if b < nC else 0
def iBad(t: Nat, d: Nat, i: Nat, j: Nat, k: Nat) -> Nat:
    return 1 if d == 0 else 0 if sum(0 if t == 1 and nV <= 32 * c and 0 == sum(0 if nC <= 32 * c + e or 12 < iK(0, i, 32 * c + e) + iK(1, j, 32 * c + e) + iK(2, k, 32 * c + e) else 1 for e in range(32)) else sum(iT(t, i, j, k, 32 * c + e) for e in range(32)) for c in range(nC // 32 + 1)) < cvB(t) else sum(iBad(t, d - 1, iCh(0, i, x), iCh(1, j, y), iCh(2, k, z)) for x in range(2) for y in range(2) for z in range(2))
def iPath(k: Nat, d: Nat, i: Nat) -> Nat:
    return 0 if d == 0 else iCh(k, iPath(k, d - 1, i // 2), i % 2)
assert 0 < nI and all(iInf(k, 0, s) == 1 for k in range(3) for s in range(2))
assert all(iEnd(k, iCh(k, n, 1), 0) <= iEnd(k, iCh(k, n, 0), 1) and all(iCh(k, n, s) < nI and iInf(k, iCh(k, n, s), s) == iInf(k, n, s) and iEnd(k, iCh(k, n, s), s) == iEnd(k, n, s) for s in range(2)) for k in range(3) for n in range(nI))
assert all(iBad(t, 30, iPath(0, 4, i), iPath(1, 4, n // 16), iPath(2, 4, n % 16)) == 0 for t in range(2) for n in range(256) for i in range(16))

def nJD() -> Nat: ...
nJ = nJD()
def nGD() -> Nat: ...
nG = nGD()
def kap1D() -> Real: ...
kap1 = kap1D()
def kap2D() -> Real: ...
kap2 = kap2D()
def jw(j: Nat) -> Real: ...
def js(j: Nat) -> Real: ...
def jm(i: Nat) -> Real: ...
def tri(p: Nat, i: Nat) -> Real: ...
def fit(p: Nat, k: Nat) -> Real: ...
def fY(j: Nat, p: Nat) -> Real: ...
def fm(j: Nat) -> Real: ...
assert 0 < kap1 and 0 < kap2 and cvB(0) < 1 and kap1 + kap2 + cvB(1) <= vLim and all(0 <= jw(j) and 0 <= js(j) for j in range(nJ))
assert 0 < nJ and 0 < nG and js(0) == 0 and jm(0) == 0 and 1 <= jw(0) * (2 * (1 - cvB(0)) * jm(nG) + kap1)
assert all(0 <= jm(i) and 1 <= sum(jw(j) * exp(-js(j) * jm(i + 1)) for j in range(nJ)) * (2 * (1 - cvB(0)) * jm(i) + kap1) for i in range(nG)) and 0 <= jm(nG)
@table(nT)
def fP(j: Nat) -> Real:
    return fM(j) + fm(j) if j < nE else gp(j - nE)
@table(nT)
def fN(j: Nat) -> Real:
    return fm(j) if j < nE else gp(j - nE)
assert all(0 <= fM(j) + fm(j) for j in range(nE))
def gG0(a: Nat, b: Nat) -> Real:
    r = gSq(gx(a, 0) - gx(b, 0), gx(a, 1) - gx(b, 1), gx(a, 2) - gx(b, 2))
    return sum(jw(j) * gN(gs(a) + gs(b) + js(j), r) for j in range(nJ))
@table(nB,nB)
def gG1(a: Nat, b: Nat) -> Real:
    return gG0(a, b) if b <= a else 0
def gG(a: Nat, b: Nat) -> Real:
    return gG1(max(a, b), min(a, b))
@table(nF,nB)
def fG1(j: Nat, b: Nat) -> Real:
    return sum(fE(j, i) * gG(nC + i, b) for i in range(nP)) if j < nE else gG(j - nE, b)
@table(nF,nF)
def fG(j: Nat, k: Nat) -> Real:
    return sum(fE(k, i) * fG1(j, nC + i) for i in range(nP)) if k < nE else fG1(j, k - nE)
# Products with the potential.
@table(nV,nP)
def vw(v: Nat, p: Nat) -> Real:
    return gs(v) * gs(nC + p) / (gs(v) + gs(nC + p))
@table(nV,nP,3)
def vP(v: Nat, p: Nat, k: Nat) -> Real:
    return gMean(gs(v), gs(nC + p), gx(v, k), gx(nC + p, k))
@table(nV,nP)
def vS(v: Nat, p: Nat) -> Real:
    return gv(v) * gS(v, nC + p)
@table(nV,nV)
def ww(p: Nat, q: Nat) -> Real:
    return gs(p) * gs(q) / (gs(p) + gs(q))
@table(nV,nV,3)
def wP(p: Nat, q: Nat, k: Nat) -> Real:
    return gMean(gs(p), gs(q), gx(p, k), gx(q, k))
@table(nV,nV)
def wS(p: Nat, q: Nat) -> Real:
    return (1 if q == p else 2) * (gv(p) * gv(q) * gS(p, q))
@table(nP,nB)
def oH(p: Nat, b: Nat) -> Real:
    return sum(vS(v, p) * gN(vw(v, p) + gs(b), gSq(vP(v, p, 0) - gx(b, 0), vP(v, p, 1) - gx(b, 1), vP(v, p, 2) - gx(b, 2))) for v in range(nV)) - gL(gs(nC + p) + gs(b), gSq(gx(nC + p, 0) - gx(b, 0), gx(nC + p, 1) - gx(b, 1), gx(nC + p, 2) - gx(b, 2))) / 2
@table(nP,nP)
def oX(p: Nat, q: Nat) -> Real:
    return sum(vS(v, p) * gL(gs(nC + q) + vw(v, p), gSq(gx(nC + q, 0) - vP(v, p, 0), gx(nC + q, 1) - vP(v, p, 1), gx(nC + q, 2) - vP(v, p, 2))) for v in range(nV))
@table(nV,nV)
def wK(v: Nat, w: Nat) -> Nat:
    return 1 if 0.0000003 < abs(wS(v, w)) * gN(ww(v, w), 0) else 0
wD = sum(abs(wS(v, w)) * gN(ww(v, w), 0) if wK(v, w) == 0 else 0 for v in range(nV) for w in range(v + 1))
@table(nV,nV)
def wZ(v: Nat, w: Nat) -> Real:
    return wS(v, w) / sqrt(pi) ** 3
def gF(s: Real, r: Real) -> Real:
    return exp(-r / s) / (s * sqrt(s))
def oV0(p: Nat, q: Nat) -> Real:
    return gS(nC + p, nC + q) * (wD + sum(0 if wK(v, w) == 0 else wZ(v, w) * gF(ww(v, w) + pw(p, q), gSq(wP(v, w, 0) - pP(p, q, 0), wP(v, w, 1) - pP(p, q, 1), wP(v, w, 2) - pP(p, q, 2))) for v in range(nV) for w in range(v+1)))
@table(nP,nP)
def oV1(p: Nat, q: Nat) -> Real:
    return oV0(p, q) if q <= p else 0
@table(nP,nP)
def oQ(p: Nat, q: Nat) -> Real:
    return oV1(max(p, q), min(p, q)) - oX(p, q) / 2 - oX(q, p) / 2 + gLL(gs(nC + p) + gs(nC + q), gSq(gx(nC + p, 0) - gx(nC + q, 0), gx(nC + p, 1) - gx(nC + q, 1), gx(nC + p, 2) - gx(nC + q, 2))) / 4
@table(nY,nB)
def tH(p: Nat, b: Nat) -> Real:
    return sum(tri(p, i) * oH(i, b) for i in range(nP))
@table(nY,nB)
def tS(p: Nat, b: Nat) -> Real:
    return sum(tri(p, i) * gS(nC + i, b) for i in range(nP))
@table(nY,nP)
def tQ(p: Nat, q: Nat) -> Real:
    return sum(tri(p, i) * oQ(i, q) for i in range(nP))
@table(nY,nB)
def tF(p: Nat, b: Nat) -> Real:
    return tH(p, b) - sum(fit(p, a) * gS(b, a) for a in range(nB))
@table(nY,nY)
def tR(p: Nat, q: Nat) -> Real:
    return sum(tri(q, i) * tQ(p, i) for i in range(nP)) - sum(fit(p, b) * tH(q, b) for b in range(nB)) - sum(fit(q, b) * tF(p, b) for b in range(nB))
def tA(p: Nat, q: Nat) -> Real:
    return sum(tri(q, i) * (tH(p, nC + i) + vLim * tS(p, nC + i)) for i in range(nP))
@table(nY,nT)
def tL(p: Nat, j: Nat) -> Real:
    return sum(fE(j, i) * tS(p, nC + i) for i in range(nP)) if j < nE else tS(p, j - nE)
def tC0(p: Nat, k: Nat) -> Real:
    return 0 if k < nE else fit(p, k - nE) + (0 if k - nE < nC else vLim * tri(p, k - nE - nC) if k - nE - nC < nP else 0)
@table(nY,nF)
def tC(p: Nat, k: Nat) -> Real:
    return tC0(p, k) + (tL(p, k) * fP(k) if k < nT else 0)
@table(nY,nF)
def tG(p: Nat, k: Nat) -> Real:
    return sum(tC(p, i) * fG(k, i) for i in range(nF))
@table(nY,nY)
def tAA(p: Nat, q: Nat) -> Real:
    return tA(p, q) - tR(p, q) / kap2 - sum(tG(p, k) * tC(q, k) for k in range(nF)) + sum(tL(p, j) * fP(j) * tL(q, j) for j in range(nT))
@table(nT,nY)
def tB(j: Nat, q: Nat) -> Real:
    return sum(fY(j, p) * tAA(p, q) for p in range(nY)) + 2 * (fN(j) * (tG(q, j) - tL(q, j)))
assert psd(nT, lambda i, j: sum(tB(i, q) * fY(j, q) for q in range(nY)) + (fN(i) if i == j else 0) - fN(i) * fG(i, j) * fN(j))

def nMD() -> Nat: ...
nM = nMD()
def sgq(A: Nat, j: Nat) -> Real: ...
def sv(A: Nat, j: Nat) -> Real: ...
def hdy(A: Nat) -> Real: ...
def eta(A: Nat) -> Real: ...
def mesh(i: Nat) -> Real: ...
assert all(0 < hdy(A) and all(0 < sv(A, j) for j in range(4)) for A in range(14)) and 0 < cKin and cKin + 8 * sum(hdy(A) for A in range(14)) <= 1 and 0 < nM and mesh(0) == 0 and mesh(nM) == 0 and all(0 <= occW(j) for j in range(nO))
def rP(A: Nat, r: Real, R: Real, k: Nat) -> Real:
    return qm_below_poles(hdy(A), -nZ(A), 4, r, R, k) + sum(qm_below_soft(cK * sgq(A, j), 1 / sqrt(sK + sv(A, j)), 4, r, R, k) for j in range(4)) + sum(qm_below_gaussian(-cKin * gv(b) / sqrt(pi * gs(b)) ** 3 if own(b) == A else 0, 1 / gs(b), 4, r, R, k) for b in range(nV))
assert all(eta(A) <= rP(A, mesh(i), mesh(i + 1), 0) + sum(min(0, rP(A, mesh(i), mesh(i + 1), k + 1)) for k in range(4)) for A in range(14) for i in range(nM))
eSig = sum(sgq(A, i) * gC(sv(A, i) + sv(B, j), gSq(nX(A, 0) - nX(B, 0), nX(A, 1) - nX(B, 1), nX(A, 2) - nX(B, 2))) * sgq(B, j) for A in range(14) for i in range(4) for B in range(14) for j in range(4))
def oN(j: Nat) -> Real:
    return sum(occ(j, k) * sum(occ(j, i) * gS(nC + i, nC + k) for i in range(nP)) for k in range(nP))
eLo = eNuc - cK * (eSig / 2 + 40 / sqrt(2 * pi * sK)) + 40 * (sum(eta(A) for A in range(14)) - cKin * vLim) - sum(qC(A) for A in range(5)) - 2 * cKin * sum(occW(j) * oN(j) for j in range(nO))

def hnD() -> Nat: ...
hn = hnD()
def hs(p: Nat) -> Real: ...
def hx(p: Nat, k: Nat) -> Real: ...
def hc(i: Nat, p: Nat) -> Real: ...
assert all(0 < hs(p) for p in range(hn))
@table(hn,hn)
def hS(p: Nat, q: Nat) -> Real:
    return gN(hs(p) + hs(q), gSq(hx(p, 0) - hx(q, 0), hx(p, 1) - hx(q, 1), hx(p, 2) - hx(q, 2)))
@table(hn,hn)
def hw(p: Nat, q: Nat) -> Real:
    return hs(p) * hs(q) / (hs(p) + hs(q))
@table(hn,hn,3)
def hP(p: Nat, q: Nat, k: Nat) -> Real:
    return gMean(hs(p), hs(q), hx(p, k), hx(q, k))
@table(20,20)
def hW(i: Nat, j: Nat) -> Real:
    return sum(hc(j, p) * sum(hS(p, q) * hc(i, q) for q in range(hn)) for p in range(hn)) - sum(hW(k, j) * hW(k, i) / hW(k, k) for k in range(i))
@table(20,hn)
def hU(i: Nat, p: Nat) -> Real:
    return (hc(i, p) - sum(hW(k, i) / sqrt(hW(k, k)) * hU(k, p) for k in range(i))) / sqrt(hW(i, i))
assert all(0 < hW(i, i) for i in range(20))
@table(hn,hn)
def hD(p: Nat, q: Nat) -> Real:
    return sum(hU(i, p) * hU(i, q) for i in range(20))
def hH(p: Nat, q: Nat) -> Real:
    return -gL(hs(p) + hs(q), gSq(hx(p, 0) - hx(q, 0), hx(p, 1) - hx(q, 1), hx(p, 2) - hx(q, 2))) / 2 - hS(p, q) * sum(nZ(a) * gC(hw(p, q), gSq(hP(p, q, 0) - nX(a, 0), hP(p, q, 1) - nX(a, 1), hP(p, q, 2) - nX(a, 2))) for a in range(14))
def hT(p: Nat, q: Nat, r: Nat, s: Nat) -> Real:
    return (4 * hD(p, q) * hD(r, s) - hD(p, s) * hD(q, r) - hD(p, r) * hD(q, s)) * hS(p, q) * hS(r, s) * gC(hw(p, q) + hw(r, s), gSq(hP(p, q, 0) - hP(r, s, 0), hP(p, q, 1) - hP(r, s, 1), hP(p, q, 2) - hP(r, s, 2)))
def hB(p: Nat, q: Nat, r: Nat, s: Nat) -> Real:
    return abs((4 * hD(p, q) * hD(r, s) - hD(p, s) * hD(q, r) - hD(p, r) * hD(q, s)) * hS(p, q) * hS(r, s)) * (2 / (rtPi * sqrt(hw(p, q) + hw(r, s))))
hTol = 0.000000001
def hV(p: Nat, q: Nat, r: Nat, s: Nat) -> Real:
    b = hB(p, q, r, s)
    return b if b < hTol else hT(p, q, r, s)
def two(p: Nat, q: Nat) -> Real:
    return 1 if q == p else 2
eUp = eNuc + sum((hD(p, q) + hD(p, q)) * hH(p, q) for p in range(hn) for q in range(hn)) + sum(two(p, r) * sum(two(p, q) * sum(two(r, s) * hV(p, q, r, s) for s in range(r+1)) for q in range(p+1)) for p in range(hn) for r in range(p+1)) / 2

assert -220.449 <= show(eLo)
assert show(eUp) < -211.1711
```

The certificate's arrays, by value or by size: nYD = 228; nOD = 66; nJD = 20; nGD = 30000; kap1D = 0.022; kap2D = 0.10623599042244497; jw: 20; js: 20; jm: 30001; tri: 228 × 495; fit: 228 × 4014; fY: 2845 × 228; fm: 276; gp: 2569; occ: 66 × 495; occW: 66; hnD = 218; hs: 218; hx: 218 × 3; hc: 20 × 218; nVD = 194; nCD = 2569; nPD = 495; nBD = 4014; bmD = 36; bnD = 42; own: 194; gs: 4014; gxD: 4014 × 3; gv: 194; orb: 5 × 42 × 495; evec: 5 × 42 × 42; eval1: 5 × 42; vLimD = 0.19728614064991534; cKinD = 0.999767971; sKD = 1.388611131943749; cKD = 0.9999000025; cvB = [0.536, 0.06905014922747037]; nID = 6079; iEnd: 3 × 6079 × 2; iInf: 3 × 6079 × 2; iCh: 3 × 6079 × 2; nWD = 7; nRD = 3000000; wRD = 5.0; wc: 7; wb = [0.3672734491809183, 0.3121824318037806, 0.0, -0.8, -4.0, -20.0, -130.0]; tv: 5 × 5 × 3; tc: 5 × 5; xUD = 3.814697265625e-06; qUD = 9.5e-05; qn = [[63, 51, 51, 47, 73], [481, 453, 449, 471, 447], [480, 460, 454, 474, 457], [481, 481, 481, 481, 481]]; qmaxD = 2; qS: 3 × 5 × 481; qE: 3 × 5 × 2 × 1764; qc: 5 × 481; xSlo: 5 × 666 × 666; xShi: 5 × 666 × 666; xAlo: 5 × 630 × 666; xAhi: 5 × 630 × 666; qDlo: 3 × 5 × 481 × 1764; qDhi: 3 × 5 × 481 × 1764; nMD = 1914; mesh: 1915; sgq: 14 × 4; sv: 14 × 4; hdy = [4e-06, 4e-06, 4e-06, 4e-06, 4e-06, 1e-06, 1e-06, 1e-06, 1e-06, 1e-06, 1e-06, 1e-06, 1e-06, 1e-06]; eta: 14.

The calls to `show` printed:

```text
[-220.4489441645482954573732 +/- 7.43e-15]
[-211.1711702476133635797417 +/- 7.21e-9]
```

## Proof

Comments that start with `-->` or `/->` are Lean's own output: what is new in the first goal and its hypotheses before the next tactic, apart from very long entries. In them, … is a subterm that hasn't changed since that goal or hypothesis was last shown.

```lean
-- Left out here: 1197 repetitive declarations (Config, unit, unitOf, …, orbitals_of_gramSchmidt).
section
noncomputable section
namespace Z
open QM Real Finset Numerics
def G (s : ℝ) (A x : Space) : ℝ := gN s (‖x - A‖ ^ 2)
def pt (f : ℕ → ℝ) : Space := !₂[f 0, f 1, f 2]
variable {s t : ℝ} {A B : Space} {n m l : ℕ}
lemma nsq (A : Space) : ‖A‖^2 = A 0^2 + A 1^2 + A 2^2 := by
  simp [EuclideanSpace.real_norm_sq_eq, Fin.sum_univ_three]
lemma dpt (f g : ℕ → ℝ) : ‖pt f - pt g‖^2 = gSq (f 0 - g 0) (f 1 - g 1) (f 2 - g 2) := by
  simp [nsq, pt, gSq]; ring
lemma gSq_comm (a b c d e f : ℝ) : gSq (a-b) (c-d) (e-f) = gSq (b-a) (d-c) (f-e) := by unfold gSq; /-> ⊢ (a - b) * (a - b) + (c - d) * (c - d) + (e - f) * (e - f) = (b - a) * (b - a) + (d - c) * (d - c) + (f - e) * (f - e) -/ ring
lemma G_eq (s A x) : G s A x = (√(π*s)^3)⁻¹ * exp (-(1/s) * ‖x-A‖^2) := by
  rw [G, gN, div_eq_inv_mul]; congr 2; /-> ⊢ -‖x - A‖ ^ 2 / s = -(1 / s) * ‖x - A‖ ^ 2 -/ ring
lemma G_h (s A x) : G s A x = (√(π*s)^3)⁻¹ * hermiteGauss (1/s) 0 (A-x) := by
  rw [G_eq, hermiteGauss_zero, norm_sub_rev]
lemma G_nn (s A x) : 0 ≤ G s A x := by rw [G_eq]; positivity
lemma tG' (h : 0 < s) (A) : Trial (G s A) := by
  rw [funext (G_eq s A)]; /-> ⊢ Trial fun x => (√(π * s) ^ 3)⁻¹ * rexp (-(1 / s) * ‖x - A‖ ^ 2) -/ fun_prop (disch := positivity)
@[fun_prop] lemma cG (s A) : Continuous (G s A) := by rw [funext (G_eq s A)]; fun_prop
def mid (s t : ℝ) (A B : Space) : Space := .toLp 2 fun k => gMean s t (A k) (B k)
lemma mid_pt (f g) : mid s t (pt f) (pt g) = pt fun k => gMean s t (f k) (g k) := by
  ext k; /-> k : Fin 3  ⊢ (mid s t (pt f) (pt g)).ofLp k = (pt fun k => gMean s t (f k) (g k)).ofLp k -/ fin_cases k <;> rfl
lemma sq_eq {a b : ℝ} (ha : 0 ≤ a) (hb : 0 ≤ b) (h : a^2=b^2) : a = b := (sq_eq_sq₀ ha hb).1 h
lemma sq3 {a : ℝ} (h : 0 ≤ a) : (√a^3)^2 = a^3 := by rw [pow_right_comm, sq_sqrt h]
macro "sqs" : tactic => `(tactic| (apply sq_eq (by positivity) (by positivity); simp (disch := positivity) only [mul_pow, div_pow, inv_pow, sq3, sq_sqrt]; field_simp; try ring))
lemma G_mul (hs : 0 < s) (ht : 0 < t) (A B x) :
    G s A x * G t B x = gN (s+t) (‖A-B‖^2) * G (s*t/(s+t)) (mid s t A B) x := by
  simp only [G, gN, div_mul_div_comm, ← exp_add]
  --> ⊢ rexp (-‖x - A‖ ^ 2 / s + -‖x - B‖ ^ 2 / t) / (√(π * s) ^ 3 * √(π * t) ^ 3) = rexp (-‖A - B‖ ^ 2 / (s + t) + -‖x - mid s t A B‖ ^ 2 / (s * t / (s + t))) / (√(π * (s + t)) ^ 3 * √(π * (s * t / (s + t))) ^ 3)
  congr 1
  --> ⊢ rexp (-‖x - A‖ ^ 2 / s + -‖x - B‖ ^ 2 / t) = rexp (-‖A - B‖ ^ 2 / (s + t) + -‖x - mid s t A B‖ ^ 2 / (s * t / (s + t)))
  · congr 1; simp [nsq, mid, gMean]; field_simp; ring
  --> ⊢ √(π * s) ^ 3 * √(π * t) ^ 3 = √(π * (s + t)) ^ 3 * √(π * (s * t / (s + t))) ^ 3
  · sqs
lemma hov (hs : 0 < s) (ht : 0 < t) (A B) (l m) :
    ∫ x, ((√(π*s)^3)⁻¹ * hermiteGauss (1/s) l (A-x)) * ((√(π*t)^3)⁻¹ * hermiteGauss (1/t) m (B-x)) =
    (-1)^(m 0+m 1+m 2) * (∏ k, qm_gauss_derivative (l k + m k) (1/(s+t)) ((A-B) k)) * gN (s+t) (‖A-B‖^2) := by
  simp_rw [mul_mul_mul_comm _ (hermiteGauss _ _ _)]
  --> ⊢ ∫ (x : Space), (√(π * s) ^ 3)⁻¹ * (√(π * t) ^ 3)⁻¹ * (hermiteGauss (1 / s) l (A - x) * hermiteGauss (1 / t) m (B - x)) = ((-1) ^ (m 0 + m 1 + m 2) * ∏ x, qm_gauss_derivative (l x + m x) (1 / (s + t)) ((A - B).ofLp x)) * gN (s + t) (‖A - B‖ ^ 2)
  rw [integral_const_mul, hermiteGauss_overlap (by positivity) (by positivity), show 1/s*(1/t)/(1/s+1/t) = 1/(s+t) by field_simp; ring, ← G, G_eq,
    show (√(π*(s+t))^3)⁻¹ = (√(π*s)^3)⁻¹ * (√(π*t)^3)⁻¹ * √(π/(1/s+1/t))^3 by sqs]
  --> ⊢ (√(π * s) ^ 3)⁻¹ * (√(π * t) ^ 3)⁻¹ * ((-1) ^ (m 0 + m 1 + m 2) * √(π / (1 / s + 1 / t)) ^ 3 * hermiteGauss (1 / (s + t)) (l + m) (A - B)) = … * ((√(π * s) ^ 3)⁻¹ * (√(π * t) ^ 3)⁻¹ * √(π / (1 / s + 1 / t)) ^ 3 * rexp (-(1 / (s + t)) * ‖A - B‖ ^ 2))
  simp only [hermiteGauss, Pi.add_apply]; /-> ⊢ (√(π * s) ^ 3)⁻¹ * (√(π * t) ^ 3)⁻¹ * (… * ((∏ x, …) * rexp (-(1 / (s + t)) * ‖A - B‖ ^ 2))) = ((-1) ^ (m 0 + m 1 + m 2) * ∏ x, qm_gauss_derivative (l x + m x) (1 / (s + t)) ((A - B).ofLp x)) * … -/ ring
lemma GG (hs : 0 < s) (ht : 0 < t) (A B) : ∫ x, G s A x * G t B x = gN (s+t) (‖A-B‖^2) := by
  simp only [G_h]; rw [hov hs ht]; simp [qm_gauss_derivative]
lemma G_int (hs : 0 < s) (A) : ∫ x, G s A x = 1 := by
  have := hermiteGauss_gaussian (p := 1/s) (q := 0) (l := 0) (P := A) (C := A) (by positivity) le_rfl
  simp only [neg_zero, zero_mul, exp_zero, one_mul] at this
  simp only [G_h]; rw [integral_const_mul, this]; simp [hermiteGauss_zero]; field_simp
lemma qd0 (p x) : qm_gauss_derivative 0 p x = 1 := by rw [qm_gauss_derivative]; simp
lemma qd2 (p x) : qm_gauss_derivative 2 p x = 4*p^2*x^2-2*p := by simp [qm_gauss_derivative]; ring
lemma qd4 (p x) : qm_gauss_derivative 4 p x = 16*p^4*x^4-48*p^3*x^2+12*p^2 := by simp [qm_gauss_derivative]; ring
def HG (s : ℝ) (A : Space) (l : Fin 3 → ℕ) (x : Space) := (√(π*s)^3)⁻¹ * hermiteGauss (1/s) l (A-x)
lemma tHG (h : 0 < s) (A l) : Trial (HG s A l) := by unfold HG; /-> ⊢ Trial fun x => (√(π * s) ^ 3)⁻¹ * hermiteGauss (1 / s) l (A - x) -/ fun_prop (disch := positivity)
lemma pdHG (s A l k) : pd (unit k) (HG s A l) = fun x => - HG s A (l + Pi.single k 1) x := by
  ext x
  --> x : Space  ⊢ pd (unit k) (HG s A l) x = -HG s A (l + Pi.single k 1) x
  have d : DifferentiableAt ℝ (hermiteGauss (1/s) l) (A-x) := (contDiff_hermiteGauss (n := 1)).differentiable (by simp) _
  have := ((d.hasFDerivAt.comp x ((hasFDerivAt_id x).const_sub A)).const_mul (√(π*s)^3)⁻¹).fderiv
  --> this : fderiv ℝ (fun y => (√(π * s) ^ 3)⁻¹ * (hermiteGauss (1 / s) l ∘ HSub.hSub A) y) x = (√(π * s) ^ 3)⁻¹ • fderiv ℝ (hermiteGauss (1 / s) l) (A - x) ∘SL (-ContinuousLinearMap.id ℝ Space)
  rw [HG, ← pd_hermiteGauss]; unfold pd HG; erw [this]; /-> ⊢ ((√(π * s) ^ 3)⁻¹ • fderiv ℝ (hermiteGauss (1 / s) l) (A - x) ∘SL (-ContinuousLinearMap.id ℝ Space)) (unit k) = -((√(π * s) ^ 3)⁻¹ * (fderiv ℝ (hermiteGauss (1 / s) l) (A - x)) (unit k)) -/ simp
def LG (s : ℝ) (A x : Space) := ∑ k : Fin 3, HG s A (Pi.single k 1 + Pi.single k 1) x
lemma tLG (h : 0 < s) (A) : Trial (LG s A) := by have := tHG h A; unfold LG; /-> this : ∀ (l : Fin 3 → ℕ), Trial (HG s A l)  ⊢ Trial fun x => ∑ k, HG s A (Pi.single k 1 + Pi.single k 1) x -/ fun_prop
lemma G_HG (s A) : G s A = HG s A 0 := funext (G_h s A)
lemma LGG (hs : 0 < s) (ht : 0 < t) (A B) : ∫ x, LG s A x * G t B x = gL (s+t) (‖A-B‖^2) := by
  have := tHG hs A; have := tHG ht B
  --> this✝ : ∀ (l : Fin 3 → ℕ), Trial (HG s A l);  this : ∀ (l : Fin 3 → ℕ), Trial (HG t B l)
  simp only [LG, G_HG, sum_mul]; rw [integral_finsetSum _ (by intros; /-> i✝ : Fin 3;  a✝ : i✝ ∈ univ  ⊢ Integrable (fun x => HG s A (Pi.single i✝ 1 + Pi.single i✝ 1) x * HG t B 0 x) volume -/ fun_prop)]
  --> ⊢ ∑ i, ∫ (a : Space), HG s A (Pi.single i 1 + Pi.single i 1) a * HG t B 0 a = gL (s + t) (‖A - B‖ ^ 2)
  simp only [HG, hov hs ht, Fin.sum_univ_three, Fin.prod_univ_three]
  simp [qd0, qd2, qd4, gL, nsq]; field_simp; ring
lemma LGLG (hs : 0 < s) (ht : 0 < t) (A B) : ∫ x, LG s A x * LG t B x = gLL (s+t) (‖A-B‖^2) := by
  have := tHG hs A; have := tHG ht B
  --> this✝ : ∀ (l : Fin 3 → ℕ), Trial (HG s A l);  this : ∀ (l : Fin 3 → ℕ), Trial (HG t B l)
  simp only [LG, sum_mul_sum]; simp (disch := intros; fun_prop) only [integral_finsetSum]
  --> ⊢ ∑ x, ∑ i, ∫ (a : Space), HG s A (Pi.single x 1 + Pi.single x 1) a * HG t B (Pi.single i 1 + Pi.single i 1) a = gLL (s + t) (‖A - B‖ ^ 2)
  simp only [HG, hov hs ht, Fin.sum_univ_three, Fin.prod_univ_three]
  simp [qd0, qd2, qd4, gLL, nsq]; field_simp; ring
lemma formG (hs : 0 < s) (A) {V r : Space → ℝ} (hV : Weight V) (hr : Trial r) :
    form₁ V (G s A) r = (∫ x, V x * (G s A x * r x)) - (∫ x, LG s A x * r x)/2 := by
  have h := tHG hs A
  --> h : ∀ (l : Fin 3 → ℕ), Trial (HG s A l)
  rw [form₁_eq hV (tG' hs A) hr]
  --> ⊢ ∑ k, (∫ (x : Space), pd (unit k) (G s A) x * pd (unit k) r x) / 2 + ∫ (x : Space), V x * (G s A x * r x) = …
  simp only [LG, sum_mul]; rw [integral_finsetSum _ (by intros; /-> i✝ : Fin 3;  a✝ : i✝ ∈ univ  ⊢ Integrable (fun x => HG s A (Pi.single i✝ 1 + Pi.single i✝ 1) x * r x) volume -/ fun_prop)]
  --> ⊢ … = … - (∑ i, ∫ (a : Space), HG s A (Pi.single i 1 + Pi.single i 1) a * r a) / 2
  simp only [G_HG, pdHG, neg_mul, integral_neg, by_parts (h _).tempered hr, zero_add, Fin.sum_univ_three]; ring
lemma gC_boys (hs : 0 < s) (r) : gC s r = 2/(√π*√s) * boys 0 (r/s) := by
  unfold gC; split_ifs with h
  --> h : s < r * 1000003  ⊢ erf √(r / s) / √r = 2 / (√π * √s) * boys 0 (r / s)
  · have hr : 0 < r := by linarith
    have := (softCoulomb_eq_erf (1/√s) (sqrt_pos.2 hr).ne').symm.trans (softCoulomb_eq_boys _ _)
    --> this : erf (1 / √s * √r) / √r = 2 * (1 / √s) / √π * boys 0 ((1 / √s) ^ 2 * √r ^ 2)
    rw [div_pow, sq_sqrt hs.le, sq_sqrt hr.le] at this
    --> this : erf (1 / √s * √r) / √r = 2 * (1 / √s) / √π * boys 0 (1 ^ 2 / s * r)
    rw [sqrt_div hr.le]; /-> ⊢ erf (√r / √s) / √r = 2 / (√π * √s) * boys 0 (r / s) -/ convert this using 2 <;> ring_nf
  --> h : ¬s < r * 1000003  ⊢ 2 / (rtPi * √s) * boys 0 (r / s) = 2 / (√π * √s) * boys 0 (r / s)
  · rfl
lemma gC_soft (hs : 0 < s) (r) : softCoulomb (1/√s) r = gC s (r^2) := by
  rw [gC_boys hs, softCoulomb_eq_boys, div_pow, sq_sqrt hs.le]; /-> ⊢ 2 * (1 / √s) / √π * boys 0 (1 ^ 2 / s * r ^ 2) = 2 / (√π * √s) * boys 0 (r ^ 2 / s) -/ ring_nf
lemma hC0 (p X) : hermiteCoulomb 0 p 0 X = boys 0 (p*‖X‖^2) := by
  rw [show (0 : Fin 3 → ℕ) = ![0,0,0] by decide, hermiteCoulomb_zero, nsq]; simp
lemma G_nuc (hs : 0 < s) (A B) : ∫ x, 1/‖x-B‖ * G s A x = gC s (‖A-B‖^2) := by
  simp only [G_h, mul_left_comm (1/‖_‖)]
  --> ⊢ ∫ (x : Space), (√(π * s) ^ 3)⁻¹ * (1 / ‖x - B‖ * hermiteGauss (1 / s) 0 (A - x)) = gC s (‖A - B‖ ^ 2)
  rw [integral_const_mul, hermiteGauss_coulomb (by positivity), hC0, gC_boys hs, ← mul_assoc]
  --> ⊢ (√(π * s) ^ 3)⁻¹ * (2 * π / (1 / s)) * boys 0 (1 / s * ‖A - B‖ ^ 2) = 2 / (√π * √s) * boys 0 (‖A - B‖ ^ 2 / s)
  congr 1
  --> ⊢ (√(π * s) ^ 3)⁻¹ * (2 * π / (1 / s)) = 2 / (√π * √s)
  · sqs
  --> ⊢ boys 0 (1 / s * ‖A - B‖ ^ 2) = boys 0 (‖A - B‖ ^ 2 / s)
  · ring_nf
lemma rep_mul (a b : ℝ) (f g : Space → ℝ) : ∫ x, ∫ y, a * f x * (b * g y) / ‖x-y‖ = a*b* ∫ x, ∫ y, f x * g y / ‖x-y‖ := by
  simp only [← integral_const_mul]; congr! 4; /-> x✝¹ x✝ : Space  ⊢ a * f x✝¹ * (b * g x✝) / ‖x✝¹ - x✝‖ = a * b * (f x✝¹ * g x✝ / ‖x✝¹ - x✝‖) -/ ring
lemma G_rep (hs : 0 < s) (ht : 0 < t) (A B) : ∫ x, ∫ y, G s A x * G t B y / ‖x-y‖ = gC (s+t) (‖A-B‖^2) := by
  simp only [G_h]
  --> ⊢ ∫ (x : Space) (y : Space), (√(π * s) ^ 3)⁻¹ * hermiteGauss (1 / s) 0 (A - x) * ((√(π * t) ^ 3)⁻¹ * hermiteGauss (1 / t) 0 (B - y)) / ‖x - y‖ = gC (s + t) (‖A - B‖ ^ 2)
  rw [rep_mul, hermiteGauss_repulsion (by positivity) (by positivity), gC_boys (by positivity)]
  --> ⊢ (√(π * s) ^ 3)⁻¹ * (√(π * t) ^ 3)⁻¹ * (2 * π ^ 2 * √(π / (1 / s + 1 / t)) / (1 / s * (1 / t)) * ((-1) ^ (0 0 + 0 1 + 0 2) * hermiteCoulomb 0 (1 / s * (1 / t) / (1 / s + 1 / t)) (0 + 0) (A - B))) = 2 / (√π * √(s + t)) * boys 0 (‖A - B‖ ^ 2 / (s + t))
  simp only [add_zero, Pi.zero_apply, pow_zero, one_mul, hC0]; rw [← mul_assoc]
  --> ⊢ (√(π * s) ^ 3)⁻¹ * (√(π * t) ^ 3)⁻¹ * (2 * π ^ 2 * √(π / (1 / s + 1 / t)) / (1 / s * (1 / t))) * boys 0 (1 / s * (1 / t) / (1 / s + 1 / t) * ‖A - B‖ ^ 2) = …
  congr 1
  --> ⊢ … = 2 / (√π * √(s + t))
  · sqs
  --> ⊢ boys 0 (1 / s * (1 / t) / (1 / s + 1 / t) * ‖A - B‖ ^ 2) = boys 0 (‖A - B‖ ^ 2 / (s + t))
  · congr 1; field_simp; /-> ⊢ ‖A - B‖ ^ 2 * (s + t) = (t + s) * ‖A - B‖ ^ 2 -/ ring
lemma nuc_eq : nuclei = nucleiOf 14 nZ nX := rfl
lemma sc {f g : ℕ → ℝ} (h : ∀ i < n, f i = g i) : ∑ i ∈ range n, f i = ∑ i ∈ range n, g i :=
  sum_congr rfl fun i hi => h i (mem_range.1 hi)
lemma sle {f g : ℕ → ℝ} (h : ∀ i < n, f i ≤ g i) : ∑ i ∈ range n, f i ≤ ∑ i ∈ range n, g i :=
  sum_le_sum fun i hi => h i (mem_range.1 hi)
lemma sym_sum (F : ℕ → ℕ → ℝ) (h : ∀ p q, F p q = F q p) (n) :
    ∑ p ∈ range n, ∑ q ∈ range n, F p q = ∑ p ∈ range n, ∑ q ∈ range (p+1), (if q = p then 1 else 2) * F p q := by
  induction n with
  | zero => simp
  | succ n ih =>
    conv_rhs => rw [sum_range_succ, ← ih, sum_range_succ, sc (f := fun q => _ * F n q) (g := fun q => 2 * F n q) fun i hi => by simp [hi.ne]]
    simp [sum_range_succ, sum_add_distrib, h _ n, ← mul_sum]; ring
lemma mmx (F : ℕ → ℕ → ℝ) (h : ∀ p q, F p q = F q p) (p q) : (if min p q ≤ max p q then F (max p q) (min p q) else 0) = F p q := by
  rcases le_total p q with k | k <;> simp [k, h q p]
lemma sum_lt (h : n ≤ m) (f : ℕ → ℝ) : ∑ i ∈ range m, (if i < n then f i else 0) = ∑ i ∈ range n, f i := by
  rw [← sum_filter]; congr 1; ext; simp; omega
def lc (n : ℕ) (c : ℕ → ℝ) (f : ℕ → Space → ℝ) (x : Space) := ∑ i ∈ range n, c i * f i x
def ip (f g : Space → ℝ) := ∫ x, f x * g x
lemma ip_comm (f g) : ip f g = ip g f := by simp only [ip, mul_comm]
variable {f : ℕ → Space → ℝ} {g : Space → ℝ} {c : ℕ → ℝ}
lemma tlc (h : ∀ i < n, Trial (f i)) (c) : Trial (lc n c f) :=
  Growth.sum_closed Trial (by fun_prop) (fun _ _ => by fun_prop) _ fun i hi => by have := h i (mem_range.1 hi); fun_prop
lemma ip_lc (h : ∀ i < n, Trial (f i)) (hg : Weight g) : ip (lc n c f) g = ∑ i ∈ range n, c i * ip (f i) g := …  -- left out, as it's much like another proof
lemma ip_lc' (h : ∀ i < n, Trial (f i)) (hg : Weight g) : ip g (lc n c f) = ∑ i ∈ range n, c i * ip g (f i) := by
  simp only [ip_comm g, ip_lc h hg]
lemma ip_sub {a b g : Space → ℝ} (ha : Trial a) (hb : Trial b) (hg : Trial g) : ip g (fun x => a x - b x) = ip g a - ip g b := by
  simp only [ip, mul_sub]; exact integral_sub (by fun_prop) (by fun_prop)
lemma sub_ip {a b g : Space → ℝ} (ha : Trial a) (hb : Trial b) (hg : Trial g) : ip (fun x => a x - b x) g = ip a g - ip b g := by
  simp only [ip_comm _ g, ip_sub ha hb hg]
def vm (n : ℕ) (y : ℕ → ℝ) (C : ℕ → ℕ → ℝ) (k : ℕ) := ∑ p ∈ range n, y p * C p k
lemma vm_sum (y : ℕ → ℝ) (C : ℕ → ℕ → ℝ) (z : ℕ → ℝ) : ∑ k ∈ range m, vm n y C k * z k = ∑ p ∈ range n, y p * ∑ k ∈ range m, C p k * z k := by
  simp only [vm, sum_mul, mul_sum, mul_assoc]; exact sum_comm
lemma quad_vm (M : ℕ → ℕ → ℝ) (y C) : quad m M (vm n y C) = quad n (fun p q => ∑ k ∈ range m, (∑ i ∈ range m, C p i * M i k) * C q k) y := by
  unfold vm; rw [quad_conj]; refine sc fun p _ => sc fun q _ => ?_
  --> p : ℕ;  x✝¹ : p < n;  q : ℕ;  x✝ : q < n
  --> ⊢ (y p * ∑ i ∈ range m, ∑ j ∈ range m, C p i * M i j * C q j) * y q = y p * … p q * y q
  rw [sum_comm]; /-> ⊢ (y p * ∑ y ∈ range m, ∑ x ∈ range m, C p x * M x y * C q y) * y q = … -/ simp only [sum_mul]
end Z
end
end

-- Module Da
def Da.Facts : Prop :=
  ((∀ «b» : ℕ, «b» < Numerics.«nB» → ((0 : ℝ) < (Numerics.«gs» «b»))) ∧ ((∀ «b» : ℕ, «b» < Numerics.«nV» → ((Numerics.«own» «b») < (14 : ℕ))) ∧ ((Numerics.«nV» ≤ Numerics.«nC») ∧ (((Numerics.«nC» + Numerics.«nP») ≤ Numerics.«nB») ∧ ((((5 : ℕ) * Numerics.«bm») ≤ Numerics.«nP») ∧ ((Numerics.«bm» ≤ Numerics.«bn») ∧ ((0 : ℕ) < Numerics.«bm»))))))) ∧
  True
section
noncomputable section
namespace Z
open QM Real Finset Numerics
def gb (b : ℕ) := G (gs b) (pt (gx b))
def pb (p : ℕ) := gb (nC + p)
def VV := lc nV gv gb
def ob (A p : ℕ) := lc nP (orb A p) pb
def ff (j : ℕ) := if j < nE then lc nP (fE j) pb else gb (j - nE)
structure DD : Prop where
  s : ∀ b < nB, 0 < gs b
  own : ∀ b < nV, own b < 14
  vc : nV ≤ nC
  cp : nC + nP ≤ nB
  mp : 5 * bm ≤ nP
  mn : bm ≤ bn
  m0 : 0 < bm
lemma dd (h : Da.Facts) : DD := by obtain ⟨⟨a,b,c,d,e,f,g⟩, -⟩ := h; /-> a : ∀ b < nB, 0 < gs b;  b : ∀ b < nV, own b < 14;  c : nV ≤ nC;  d : nC + nP ≤ nB;  e : 5 * bm ≤ nP;  f : bm ≤ bn;  g : 0 < bm -/ exact ⟨a,b,c,d,e,f,g⟩
lemma gS_comm (a b) : gS a b = gS b a := by rw [gS, gS, gSq_comm, add_comm]
namespace DD
variable (D : DD)
include D
lemma p (p) (h : p < nP) : nC + p < nB := by have := D.cp; /-> this : nC + nP ≤ nB -/ omega
lemma c (p) (h : p < nC) : p < nB := by have := D.cp; omega
lemma v (p) (h : p < nV) : p < nB := D.c p (h.trans_le D.vc)
lemma tg (b) (h : b < nB) : Trial (gb b) := tG' (D.s b h) _
lemma tp (b) (h : b < nP) : Trial (pb b) := D.tg _ (D.p b h)
lemma tv (b) (h : b < nV) : Trial (gb b) := D.tg _ (D.v b h)
lemma tV : Trial VV := tlc D.tv _
lemma tf (j) (h : j < nF) : Trial (ff j) := by
  unfold ff; split_ifs; exact tlc D.tp _; /-> h✝ : ¬j < nE  ⊢ Trial (gb (j - nE)) -/ exact D.tg _ (by unfold nF at h; /-> h : j < nE + nB  ⊢ j - nE < nB -/ omega)
lemma S {a b} (ha : a < nB) (hb : b < nB) : ip (gb a) (gb b) = gS a b := by
  rw [gS, ← dpt]; /-> ⊢ ip (gb a) (gb b) = gN (gs a + gs b) (‖pt (gx a) - pt (gx b)‖ ^ 2) -/ exact GG (D.s a ha) (D.s b hb) _ _
lemma mul {a b} (ha : a < nB) (hb : b < nB) (x) : gb a x * gb b x = gS a b * G (gs a * gs b / (gs a + gs b)) (pt fun k => gMean (gs a) (gs b) (gx a k) (gx b k)) x := by
  rw [gb, gb, G_mul (D.s a ha) (D.s b hb), dpt, mid_pt]; /-> ⊢ gN (gs a + gs b) (gSq (gx a 0 - gx b 0) (gx a 1 - gx b 1) (gx a 2 - gx b 2)) * … = gS a b * G (gs a * gs b / (gs a + gs b)) (pt fun k => gMean (gs a) (gs b) (gx a k) (gx b k)) x -/ rfl
lemma w {a b} (ha : a < nB) (hb : b < nB) : 0 < gs a * gs b / (gs a + gs b) := by
  have := D.s a ha; have := D.s b hb; /-> this✝ : 0 < gs a;  this : 0 < gs b -/ positivity
lemma S1 (c) {b} (hb : b < nB) : ip (lc nP c pb) (gb b) = ∑ i ∈ range nP, c i * gS (nC+i) b := by
  rw [ip_lc D.tp (D.tg b hb).weight]; /-> ⊢ ∑ i ∈ range nP, c i * ip (pb i) (gb b) = ∑ i ∈ range nP, c i * gS (nC + i) b -/ exact sc fun i hi => by rw [pb, D.S (D.p i hi) hb]
lemma S2 (c d) : ip (lc nP c pb) (lc nP d pb) = ∑ k ∈ range nP, d k * ∑ i ∈ range nP, c i * gS (nC+i) (nC+k) := by
  rw [ip_lc' D.tp (tlc D.tp _).weight]; /-> ⊢ ∑ i ∈ range nP, d i * ip (lc nP c pb) (pb i) = … -/ exact sc fun i hi => by rw [pb, D.S1 _ (D.p i hi)]
end DD
end Z
end
end

-- Module Fo
section
noncomputable section
namespace Z
open QM Real Finset Numerics FourierTransform ComplexConjugate
def EE (s : ℝ) (A ξ : Space) : ℂ := Complex.exp (-(π^2*s : ℝ) * ‖ξ‖^2 + (2*π*Complex.I) * inner ℝ A ξ)
variable {s t : ℝ} {u : Space → ℝ}
lemma iEE (h : 0 < s) (A) : Integrable (EE s A) :=
  GaussianFourier.integrable_cexp_neg_mul_sq_norm_add (by rw [Complex.ofReal_re]; positivity) _ _
lemma intEE (h : 0 < s) (A) : ∫ ξ, EE s A ξ = (gN s (‖A‖^2) : ℝ) := …  -- left out, as it's proved elsewhere
lemma FEE (h : 0 < s) (A x) : 𝓕 (EE s A) x = G s A x := by
  rw [G, norm_sub_rev, ← intEE h, fourier_eq']; congr 1; ext ξ
  --> ξ : Space  ⊢ Complex.exp (↑(-2 * π * inner ℝ ξ x) * Complex.I) • EE s A ξ = EE s (A - x) ξ
  simp only [EE, smul_eq_mul, ← Complex.exp_add, inner_sub_right, real_inner_comm ξ]; congr 1; push_cast; /-> ⊢ -2 * ↑π * ↑(inner ℝ ξ x) * Complex.I + (-(↑π ^ 2 * ↑s) * ↑‖ξ‖ ^ 2 + 2 * ↑π * Complex.I * ↑(inner ℝ ξ A)) = -(↑π ^ 2 * ↑s) * ↑‖ξ‖ ^ 2 + 2 * ↑π * Complex.I * (↑(inner ℝ ξ A) - ↑(inner ℝ ξ x)) -/ ring
def SW (h : Test u) : SchwartzMap Space ℂ := (h.compact.comp_left (g := Complex.ofReal) rfl).toSchwartzMap (Complex.ofRealCLM.contDiff.comp h.smooth)
lemma SW_apply (h : Test u) (x) : SW h x = u x := rfl
def HI {E : Type} [NormedAddCommGroup E] [NormedSpace ℝ E] {X : Type} [MeasureSpace X] (f : X → E) (v : E) := Integrable f ∧ ∫ x, f x = v
section
variable {X : Type} [MeasureSpace X] {f g : X → ℝ} {a b : ℝ}
lemma HI.add (h : HI f a) (k : HI g b) : HI (fun x => f x + g x) (a+b) := ⟨h.1.add k.1, by rw [integral_add h.1 k.1, h.2, k.2]⟩
lemma HI.mul (h : HI f a) (c) : HI (fun x => c * f x) (c*a) := ⟨h.1.const_mul c, by rw [integral_const_mul, h.2]⟩
lemma HI.sum {n} {f : ℕ → X → ℝ} {a : ℕ → ℝ} (h : ∀ i < n, HI (f i) (a i)) : HI (fun x => ∑ i ∈ range n, f i x) (∑ i ∈ range n, a i) :=
  have k := fun i hi => (h i (mem_range.1 hi)).1
  ⟨integrable_finsetSum _ k, by rw [integral_finsetSum _ k]; /-> ⊢ ∑ i ∈ range n, ∫ (a : X), f i a = ∑ i ∈ range n, a i -/ exact sc fun i hi => (h i hi).2⟩
lemma HI.cg (h : HI f a) (e : ∀ x, g x = f x) (v : b = a) : HI g b := by rwa [funext e, v]
lemma HI.le (h : HI f a) (k : HI g b) (e : ∀ᵐ x, f x ≤ g x) : a ≤ b := h.2 ▸ k.2 ▸ integral_mono_ae h.1 k.1 e
lemma HI.re {f : X → ℂ} (h : HI f a) : HI (fun x => (f x).re) a := ⟨h.1.re, (integral_re h.1).trans (by simp [h.2])⟩
end
lemma F0 (h : Test u) : HI (fun ξ => ‖𝓕 (SW h) ξ‖^2) (∫ x, u x^2) :=
  ⟨((𝓕 (SW h)).memLp 2).integrable_norm_pow (p := 2) (by simp), by rw [SchwartzMap.integral_norm_sq_fourier]; /-> ⊢ ∫ (x : Space), ‖(SW h) x‖ ^ 2 = ∫ (x : Space), u x ^ 2 -/ simp [SW_apply]⟩
open LineDeriv in
lemma F1 (h : Test u) (k) : HI (fun ξ : Space => 4*π^2*ξ k^2 * ‖𝓕 (SW h) ξ‖^2) (∫ x, pd (unit k) u x^2) := by
  have d : Test (pd (unit k) u) := by fun_prop
  have e : SW d = ∂_{unit k} (SW h) := by
    ext x; rw [SchwartzMap.lineDerivOp_apply_eq_fderiv]
    --> x : Space  ⊢ (SW d) x = (fderiv ℝ (⇑(SW h)) x) (unit k)
    erw [(Complex.ofRealCLM.hasFDerivAt.comp x (h.smooth.differentiable (by simp) x).hasFDerivAt).fderiv]; /-> ⊢ (SW d) x = (Complex.ofRealCLM ∘SL fderiv ℝ u x) (unit k) -/ rfl
  --> e : SW d = ∂_{unit k} (SW h)
  refine (F0 d).cg (fun ξ => ?_) rfl
  --> ξ : Space  ⊢ 4 * π ^ 2 * ξ.ofLp k ^ 2 * ‖(𝓕 (SW h)) ξ‖ ^ 2 = ‖(𝓕 (SW d)) ξ‖ ^ 2
  rw [e, SchwartzMap.fourier_lineDerivOp_eq, smul_apply, SchwartzMap.smulLeftCLM_apply_apply (by fun_prop)]
  --> ⊢ 4 * π ^ 2 * ξ.ofLp k ^ 2 * ‖(𝓕 (SW h)) ξ‖ ^ 2 = ‖(2 * ↑π * Complex.I) • inner ℝ ξ (unit k) • (𝓕 (SW h)) ξ‖ ^ 2
  simp [unit, EuclideanSpace.inner_single_right, mul_pow]; /-> ⊢ 4 * π ^ 2 * ξ.ofLp k ^ 2 * ‖(𝓕 (SW h)) ξ‖ ^ 2 = 2 ^ 2 * π ^ 2 * (ξ.ofLp k ^ 2 * ‖(𝓕 (SW h)) ξ‖ ^ 2) -/ ring
lemma F2 (h : Test u) (hs : 0 < s) (A) : HI (fun ξ => (EE s A ξ * 𝓕 (SW h) ξ).re) (ip (G s A) u) := by
  refine HI.re ⟨(iEE hs A).mul_of_top_left (𝓕 (SW h)).memLp_top, ?_⟩
  --> ⊢ ∫ (x : Space), (fun ξ => EE s A ξ * (𝓕 (SW h)) ξ) x = ↑(ip (G s A) u)
  have := VectorFourier.integral_fourierIntegral_smul_eq_flip (L := innerₗ Space) continuous_fourierChar continuous_inner (iEE hs A) ((SW h).integrable (μ := volume))
  --> this : ∫ (ξ : Space), VectorFourier.fourierIntegral 𝐞 volume (innerₗ Space) (EE s A) ξ • (SW h) ξ ∂volume = ∫ (x : Space), EE s A x • VectorFourier.fourierIntegral 𝐞 volume (innerₗ Space).flip (⇑(SW h)) x ∂volume
  rw [flip_innerₗ] at this
  --> this : … = ∫ (x : Space), EE s A x • VectorFourier.fourierIntegral 𝐞 volume (innerₗ Space) (⇑(SW h)) x ∂volume
  refine this.symm.trans ?_
  --> ⊢ ∫ (ξ : Space), VectorFourier.fourierIntegral 𝐞 volume (innerₗ Space) (EE s A) ξ • (SW h) ξ ∂volume = ↑(ip (G s A) u)
  rw [ip, ← integral_complex_ofReal]; congr 1; ext x
  --> x : Space
  --> ⊢ VectorFourier.fourierIntegral 𝐞 volume (innerₗ Space) (EE s A) x • (SW h) x = ↑(G s A x * u x)
  push_cast; rw [← FEE hs]; /-> ⊢ VectorFourier.fourierIntegral 𝐞 volume (innerₗ Space) (EE s A) x • (SW h) x = 𝓕 (EE s A) x * ↑(u x) -/ rfl
lemma F3 {w} (hs : 0 < s+t+w) (A B) : HI (fun ξ => exp (-w*(π^2*‖ξ‖^2)) * (EE s A ξ * conj (EE t B ξ)).re) (gN (s+t+w) (‖A-B‖^2)) := by
  refine (HI.re ⟨iEE hs (A-B), intEE hs _⟩).cg (fun ξ => ?_) rfl
  --> ξ : Space
  --> ⊢ rexp (-w * (π ^ 2 * ‖ξ‖ ^ 2)) * (EE s A ξ * (starRingEnd ℂ) (EE t B ξ)).re = (EE (s + t + w) (A - B) ξ).re
  rw [← Complex.re_ofReal_mul]; congr 1
  --> ⊢ ↑(rexp (-w * (π ^ 2 * ‖ξ‖ ^ 2))) * (EE s A ξ * (starRingEnd ℂ) (EE t B ξ)) = EE (s + t + w) (A - B) ξ
  simp only [EE, ← Complex.exp_conj, Complex.ofReal_exp, ← Complex.exp_add, inner_sub_left]; congr 1
  --> ⊢ ↑(-w * (π ^ 2 * ‖ξ‖ ^ 2)) + (-↑(π ^ 2 * s) * ↑‖ξ‖ ^ 2 + 2 * ↑π * Complex.I * ↑(inner ℝ A ξ) + (starRingEnd ℂ) (-↑(π ^ 2 * t) * ↑‖ξ‖ ^ 2 + 2 * ↑π * Complex.I * ↑(inner ℝ B ξ))) = -↑(π ^ 2 * (s + t + w)) * ↑‖ξ‖ ^ 2 + 2 * ↑π * Complex.I * ↑(inner ℝ A ξ - inner ℝ B ξ)
  simp [map_ofNat]; /-> ⊢ -(↑w * (↑π ^ 2 * ↑‖ξ‖ ^ 2)) + (-(↑π ^ 2 * ↑s * ↑‖ξ‖ ^ 2) + 2 * ↑π * Complex.I * ↑(inner ℝ A ξ) + (-(↑π ^ 2 * ↑t * ↑‖ξ‖ ^ 2) + -(2 * ↑π * Complex.I * ↑(inner ℝ B ξ)))) = -(↑π ^ 2 * (↑s + ↑t + ↑w) * ↑‖ξ‖ ^ 2) + 2 * ↑π * Complex.I * (↑(inner ℝ A ξ) - ↑(inner ℝ B ξ)) -/ ring
lemma amgm {m d a b : ℝ} (hd : 0 < d) (h : 1 ≤ m*d) : 2*(a*b) ≤ m*a^2 + d*b^2 := by
  apply le_of_mul_le_mul_left _ hd
  --> ⊢ d * (2 * (a * b)) ≤ d * (m * a ^ 2 + d * b ^ 2)
  nlinarith [sq_nonneg (a-d*b), mul_le_mul_of_nonneg_right h (sq_nonneg a)]
lemma green {n J : ℕ} {s w t : ℕ → ℝ} (A : ℕ → Space) {c κ : ℝ} (hc : 0 < c) (hk : 0 < κ) (hs : ∀ i < n, 0 < s i) (ht : ∀ j < J, 0 ≤ t j)
    (H : ∀ x ≥ 0, 1 ≤ (∑ j ∈ range J, w j * exp (-t j * x)) * (2*c*x+κ)) (z : ℕ → ℝ) (hu : Trial u) :
    2 * ∑ i ∈ range n, z i * ip (G (s i) (A i)) u ≤ quad n (fun a b => ∑ j ∈ range J, w j * gN (s a+s b+t j) (‖A a-A b‖^2)) z + (c * form₁ (fun _ => 0) u u + κ * ∫ x, u x^2) := by
  obtain ⟨F, hF⟩ := hu.exists_approximates
  --> F : ℕ → Space → ℝ;  hF : Approximates F u
  refine le_of_tendsto_of_tendsto' ((tendsto_finsetSum _ fun i hi => (hF.value.integral_mul (tG' (hs i (mem_range.1 hi)) (A i)).weight).const_mul _).const_mul _)
    ((((hF.tendsto_form₁ hF (by fun_prop)).const_mul _).add (hF.value.sq.integral.const_mul _)).const_add _) fun k => ?_
  --> k : ℕ
  --> ⊢ 2 * ∑ c ∈ range n, z c * ∫ (x : Space), G (s c) (A c) x * F k x ≤ … + (c * form₁ (fun x => 0) (F k) (F k) + κ * ∫ (x : Space), F k x ^ 2)
  have h := hF.test k
  --> h : Test (F k)
  generalize F k = u at h
  --> hu : Trial u✝;  hF : Approximates F u✝;  h : Test u
  --> ⊢ 2 * ∑ c ∈ range n, z c * ∫ (x : Space), G (s c) (A c) x * u x ≤ … + (c * form₁ (fun x => 0) u u + κ * ∫ (x : Space), u x ^ 2)
  have a := (HI.sum fun i hi => (F2 h (hs i hi) (A i)).mul (z i)).mul 2
  --> a : HI (fun x => 2 * ∑ i ∈ range n, z i * (EE (s i) (A i) x * (𝓕 (SW h)) x).re) (2 * ∑ i ∈ range n, z i * ip (G (s i) (A i)) u)
  have b := HI.sum fun a ha => HI.sum fun b hb => (HI.sum fun j hj => (F3 (add_pos_of_pos_of_nonneg (add_pos (hs a ha) (hs b hb)) (ht j hj)) (A a) (A b)).mul (w j)).mul (z a * z b)
  --> b : HI (fun x => ∑ i ∈ range n, ∑ i_1 ∈ range n, z i * z i_1 * ∑ i_2 ∈ range J, w i_2 * (rexp (-t i_2 * (π ^ 2 * ‖x‖ ^ 2)) * (EE (s i) (A i) x * (starRingEnd ℂ) (EE (s i_1) (A i_1) x)).re)) (∑ i ∈ range n, ∑ i_1 ∈ range n, z i * z i_1 * ∑ i_2 ∈ range J, w i_2 * gN (s i + s i_1 + t i_2) (‖A i - A i_1‖ ^ 2))
  have d := ((((F1 h 0).add (F1 h 1)).add (F1 h 2)).mul (c/2)).add ((F0 h).mul κ)
  --> d : HI (fun x => c / 2 * (4 * π ^ 2 * x.ofLp 0 ^ 2 * ‖(𝓕 (SW h)) x‖ ^ 2 + 4 * π ^ 2 * x.ofLp 1 ^ 2 * ‖(𝓕 (SW h)) x‖ ^ 2 + 4 * π ^ 2 * x.ofLp 2 ^ 2 * ‖(𝓕 (SW h)) x‖ ^ 2) + κ * ‖(𝓕 (SW h)) x‖ ^ 2) (c / 2 * (((∫ (x : Space), pd (unit 0) u x ^ 2) + ∫ (x : Space), pd (unit 1) u x ^ 2) + ∫ (x : Space), pd (unit 2) u x ^ 2) + κ * ∫ (x : Space), u x ^ 2)
  refine (a.le (b.add d) (.of_forall fun ξ => ?_)).trans_eq ?_
  --> ξ : Space
  --> ⊢ 2 * ∑ i ∈ range n, z i * (EE (s i) (A i) ξ * (𝓕 (SW h)) ξ).re ≤ ∑ i ∈ range n, ∑ i_1 ∈ range n, z i * z i_1 * ∑ i_2 ∈ range J, w i_2 * (rexp (-t i_2 * (π ^ 2 * ‖ξ‖ ^ 2)) * (EE (s i) (A i) ξ * (starRingEnd ℂ) (EE (s i_1) (A i_1) ξ)).re) + (c / 2 * (4 * π ^ 2 * ξ.ofLp 0 ^ 2 * ‖(𝓕 (SW h)) ξ‖ ^ 2 + 4 * π ^ 2 * ξ.ofLp 1 ^ 2 * ‖(𝓕 (SW h)) ξ‖ ^ 2 + 4 * π ^ 2 * ξ.ofLp 2 ^ 2 * ‖(𝓕 (SW h)) ξ‖ ^ 2) + κ * ‖(𝓕 (SW h)) ξ‖ ^ 2)
  · set f : ℂ := ∑ i ∈ range n, z i * EE (s i) (A i) ξ with hf
    generalize 𝓕 (SW h) ξ = v
    --> v : ℂ
    --> ⊢ 2 * ∑ i ∈ range n, z i * (EE (s i) (A i) ξ * v).re ≤ … + (c / 2 * (4 * π ^ 2 * ξ.ofLp 0 ^ 2 * ‖v‖ ^ 2 + 4 * π ^ 2 * ξ.ofLp 1 ^ 2 * ‖v‖ ^ 2 + 4 * π ^ 2 * ξ.ofLp 2 ^ 2 * ‖v‖ ^ 2) + κ * ‖v‖ ^ 2)
    have k := amgm (a := ‖f‖) (b := ‖v‖) (by positivity) (H (π^2*‖ξ‖^2) (by positivity))
    --> k : 2 * (‖f‖ * ‖v‖) ≤ (∑ j ∈ range J, w j * rexp (-t j * (π ^ 2 * ‖ξ‖ ^ 2))) * ‖f‖ ^ 2 + (2 * c * (π ^ 2 * ‖ξ‖ ^ 2) + κ) * ‖v‖ ^ 2
    refine le_trans ?_ (k.trans_eq (congrArg₂ _ ?_ (by rw [nsq]; /-> ⊢ (2 * c * (π ^ 2 * (ξ.ofLp 0 ^ 2 + ξ.ofLp 1 ^ 2 + ξ.ofLp 2 ^ 2)) + κ) * ‖v‖ ^ 2 = … + κ * ‖v‖ ^ 2 -/ ring)))
    --> ⊢ 2 * ∑ i ∈ range n, z i * (EE (s i) (A i) ξ * v).re ≤ 2 * (‖f‖ * ‖v‖)
    · gcongr; rw [← norm_mul]; refine le_trans ?_ (Complex.re_le_norm _)
      --> ⊢ ∑ i ∈ range n, z i * (EE (s i) (A i) ξ * v).re ≤ (f * v).re
      simp only [hf, sum_mul, Complex.re_sum, mul_assoc, Complex.re_ofReal_mul, le_rfl]
    --> ⊢ (∑ j ∈ range J, w j * rexp (-t j * (π ^ 2 * ‖ξ‖ ^ 2))) * ‖f‖ ^ 2 = …
    · rw [show ‖f‖^2 = (f * conj f).re by rw [Complex.mul_conj, Complex.ofReal_re, Complex.normSq_eq_norm_sq], hf, map_sum, sum_mul_sum, Complex.re_sum, mul_sum]
      --> ⊢ ∑ i ∈ range n, … * (∑ j ∈ range n, ↑(z i) * EE (s i) (A i) ξ * (starRingEnd ℂ) (↑(z j) * EE (s j) (A j) ξ)).re = …
      refine sc fun a _ => ?_
      --> a : ℕ;  x✝ : a < n
      --> ⊢ … * (∑ j ∈ range n, ↑(z a) * EE (s a) (A a) ξ * …).re = ∑ i ∈ range n, z a * z i * ∑ i_1 ∈ range J, w i_1 * (rexp (-t i_1 * (π ^ 2 * ‖ξ‖ ^ 2)) * (EE (s a) (A a) ξ * (starRingEnd ℂ) (EE (s i) (A i) ξ)).re)
      rw [Complex.re_sum, mul_sum]; refine sc fun b _ => ?_
      --> b : ℕ;  x✝ : b < n
      --> ⊢ … * (↑(z a) * EE (s a) (A a) ξ * (starRingEnd ℂ) (↑(z b) * EE (s b) (A b) ξ)).re = z a * z b * ∑ i ∈ range J, w i * (rexp (-t i * (π ^ 2 * ‖ξ‖ ^ 2)) * (EE (s a) (A a) ξ * (starRingEnd ℂ) (EE (s b) (A b) ξ)).re)
      rw [sum_mul, mul_sum]; refine sc fun j _ => ?_
      --> j : ℕ;  x✝ : j < J  ⊢ … * … = z a * z b * (w j * (rexp (-t j * (π ^ 2 * ‖ξ‖ ^ 2)) * …))
      simp; /-> ⊢ w j * rexp (-(t j * (π ^ 2 * ‖ξ‖ ^ 2))) * (z a * (EE (s a) (A a) ξ).re * (z b * (EE (s b) (A b) ξ).re) + z a * (EE (s a) (A a) ξ).im * (z b * (EE (s b) (A b) ξ).im)) = z a * z b * (w j * (rexp (-(t j * (π ^ 2 * ‖ξ‖ ^ 2))) * ((EE (s a) (A a) ξ).re * (EE (s b) (A b) ξ).re + (EE (s a) (A a) ξ).im * (EE (s b) (A b) ξ).im))) -/ ring
  --> ⊢ ∑ i ∈ range n, ∑ i_1 ∈ range n, z i * z i_1 * ∑ i_2 ∈ range J, w i_2 * gN (s i + s i_1 + t i_2) (‖A i - A i_1‖ ^ 2) + (c / 2 * (((∫ (x : Space), pd (unit 0) u x ^ 2) + ∫ (x : Space), pd (unit 1) u x ^ 2) + ∫ (x : Space), pd (unit 2) u x ^ 2) + κ * ∫ (x : Space), u x ^ 2) = …
  · congr 1
    --> ⊢ ∑ i ∈ range n, ∑ i_1 ∈ range n, z i * z i_1 * ∑ i_2 ∈ range J, w i_2 * gN (s i + s i_1 + t i_2) (‖A i - A i_1‖ ^ 2) = quad n (fun a b => ∑ j ∈ range J, w j * gN (s a + s b + t j) (‖A a - A b‖ ^ 2)) z
    · exact sc fun _ _ => sc fun _ _ => by ring
    --> ⊢ … + κ * ∫ (x : Space), u x ^ 2 = c * form₁ (fun x => 0) u u + κ * ∫ (x : Space), u x ^ 2
    · rw [form₁_eq (by fun_prop) h.trial h.trial]; simp [Fin.sum_univ_three, sq]; /-> ⊢ c / 2 * (((∫ (x : Space), pd (unit 0) u x * pd (unit 0) u x) + ∫ (x : Space), pd (unit 1) u x * pd (unit 1) u x) + ∫ (x : Space), pd (unit 2) u x * pd (unit 2) u x) = c * ((∫ (x : Space), pd (unit 0) u x * pd (unit 0) u x) / 2 + (∫ (x : Space), pd (unit 1) u x * pd (unit 1) u x) / 2 + (∫ (x : Space), pd (unit 2) u x * pd (unit 2) u x) / 2) -/ ring
end Z
end
end

-- Module Bz
def Bz.Facts : Prop :=
  (((0 : ℝ) < Numerics.«sK») ∧ (((0 : ℝ) < Numerics.«cK») ∧ ((Numerics.«cK» < (1 : ℝ)) ∧ (((0 : ℕ) < Numerics.«nR») ∧ (((0 : ℝ) < Numerics.«wR») ∧ (((0 : ℕ) < Numerics.«nW») ∧ (((1 : ℝ) ≤ (((2 : ℝ) * (Numerics.«wb» (0 : ℕ))) * (Numerics.«wR» ^ (2 : ℕ)))) ∧ (∀ «k» : ℕ, «k» < … (the rest restates the numerics in Lean)
section
noncomputable section
namespace Z
open QM Real Finset Numerics
def WW (r : ℝ) := ∑ k ∈ range nW, wc k * exp (wb k * r^2)
def wrem (r : ℝ) := 1/r - cK * softCoulomb muK r
lemma W_ok (h : Bz.Facts) {r} (hr : 0 < r) : 0 < wrem r ∧ 1 ≤ WW r * wrem r := by
  obtain ⟨⟨s0,c0,c1,n0,R0,w0,b1,bk⟩,ce,tl,-⟩ := h
  --> s0 : 0 < sK;  c0 : 0 < cK;  c1 : cK < 1;  n0 : 0 < nR;  R0 : 0 < wR;  w0 : 0 < nW
  --> b1 : 1 ≤ 2 * wb 0 * wR ^ 2;  bk : ∀ k < nW, wb k ≤ wb 0
  --> ce : ∀ i < nR, wr (i + 1) ≤ (∑ k ∈ range nW, min (wc k * rexp (wb k * wr i ^ 2)) (wc k * rexp (wb k * wr (i + 1) ^ 2))) * (1 - cK * erf (muK * wr (i + 1)))
  --> tl : wR ≤ (1 - cK) * ∑ k ∈ range nW, (if k = 0 then wc k else min 0 (wc k)) * rexp (wb k * wR ^ 2)
  have e1 : ∀ r > 0, Numerics.erf (muK*r) ≤ 1 := fun r hr => by
    --> hr✝ : 0 < r✝;  hr : r > 0  ⊢ erf (muK * r) ≤ 1
    have := softCoulomb_le muK hr; /-> this : softCoulomb muK r ≤ 1 / r -/ rwa [softCoulomb_eq_erf _ hr.ne', div_le_div_iff_of_pos_right hr] at this
  have e2 : wrem r = (1-cK*Numerics.erf (muK*r))/r := by rw [wrem, softCoulomb_eq_erf _ hr.ne']; /-> ⊢ 1 / r - cK * (erf (muK * r) / r) = (1 - cK * erf (muK * r)) / r -/ ring
  have e3 : ∀ r > 0, 1-cK ≤ 1-cK*Numerics.erf (muK*r) := fun r hr => by nlinarith [e1 r hr]
  have c2 := sub_pos.2 c1
  --> c2 : 0 < 1 - cK
  rw [e2, ← mul_div_assoc, one_le_div hr]; refine ⟨div_pos (c2.trans_le (e3 r hr)) hr, ?_⟩
  --> ⊢ r ≤ WW r * (1 - cK * erf (muK * r))
  have key : ∀ a b, r ≤ a*b → 0 < b → a ≤ WW r → b ≤ 1-cK*Numerics.erf (muK*r) → r ≤ WW r * (1-cK*Numerics.erf (muK*r)) := fun a b p q u v =>
    p.trans (mul_le_mul u v q.le (le_trans (by nlinarith) u))
  rcases le_total r wR with e | e
  --> e : r ≤ wR
  · obtain ⟨i, hi, a, b⟩ := exists_mesh_cell wr (x := r) n0 ⟨by simp [wr, hr.le], by simpa [wr, n0.ne'] using e⟩
    --> i : ℕ;  hi : i < nR;  a : wr i ≤ r;  b : r ≤ wr (i + 1)
    have p : 0 ≤ wr i := by unfold wr; /-> ⊢ 0 ≤ wR * ↑i / ↑nR -/ positivity
    refine key _ _ (b.trans (ce i hi)) (c2.trans_le (e3 _ (hr.trans_le b))) (sle fun k _ => ?_) ?_
    --> k : ℕ;  x✝ : k < nW
    --> ⊢ min (wc k * rexp (wb k * wr i ^ 2)) (wc k * rexp (wb k * wr (i + 1) ^ 2)) ≤ wc k * rexp (wb k * r ^ 2)
    · have a : wr i^2 ≤ r^2 := by gcongr
      have b : r^2 ≤ wr (i+1)^2 := by gcongr
      rcases le_total 0 (wc k) with c | c <;> rcases le_total 0 (wb k) with d | d
      --> c : 0 ≤ wc k;  d : 0 ≤ wb k
      · exact min_le_of_left_le (by gcongr)
      --> c : 0 ≤ wc k;  d : wb k ≤ 0
      · exact min_le_of_right_le (mul_le_mul_of_nonneg_left (exp_le_exp.2 (mul_le_mul_of_nonpos_left b d)) c)
      --> c : wc k ≤ 0;  d : 0 ≤ wb k
      · exact min_le_of_right_le (mul_le_mul_of_nonpos_left (exp_le_exp.2 (mul_le_mul_of_nonneg_left b d)) c)
      --> c : wc k ≤ 0;  d : wb k ≤ 0
      · exact min_le_of_left_le (mul_le_mul_of_nonpos_left (exp_le_exp.2 (mul_le_mul_of_nonpos_left a d)) c)
    --> ⊢ 1 - cK * erf (muK * wr (i + 1)) ≤ 1 - cK * erf (muK * r)
    · have := softCoulomb_mono 1 (mul_le_mul_of_nonneg_left b (show 0 ≤ muK by unfold muK; /-> ⊢ 0 ≤ 1 / √(sK + sK) -/ positivity))
      --> this : (fun x => softCoulomb x 1) (muK * r) ≤ (fun x => softCoulomb x 1) (muK * wr (i + 1))
      simp only [softCoulomb_eq_erf _ one_ne_zero, mul_one, div_one] at this; /-> this : erf (muK * r) ≤ erf (muK * wr (i + 1)) -/ nlinarith
  --> e : wR ≤ r
  · have b0 : 0 ≤ wb 0 := by by_contra! c; /-> c : wb 0 < 0  ⊢ False -/ nlinarith [sq_nonneg wR]
    have d : wR^2 ≤ r^2 := by gcongr
    have g : r ≤ wR * exp (wb 0*(r^2-wR^2)) := by
      have := mul_le_mul_of_nonneg_left (add_one_le_exp (wb 0*(r^2-wR^2))) R0.le
      --> this : wR * (wb 0 * (r ^ 2 - wR ^ 2) + 1) ≤ wR * rexp (wb 0 * (r ^ 2 - wR ^ 2))
      nlinarith [mul_le_mul_of_nonneg_right b1 (sub_nonneg.2 e), show 0 ≤ wb 0*wR*(r-wR)^2 by positivity]
    have := g.trans (mul_le_mul_of_nonneg_right tl (exp_nonneg _))
    --> this : r ≤ ((1 - cK) * ∑ k ∈ range nW, (if k = 0 then wc k else min 0 (wc k)) * rexp (wb k * wR ^ 2)) * rexp (wb 0 * (r ^ 2 - wR ^ 2))
    rw [mul_rotate, sum_mul] at this
    --> this : r ≤ (∑ i ∈ range nW, (if i = 0 then wc i else min 0 (wc i)) * rexp (wb i * wR ^ 2) * rexp (wb 0 * (r ^ 2 - wR ^ 2))) * (1 - cK)
    refine key _ _ this c2 (sle fun k hk => ?_) (e3 r hr)
    --> k : ℕ;  hk : k < nW
    --> ⊢ (if k = 0 then wc k else min 0 (wc k)) * rexp (wb k * wR ^ 2) * rexp (wb 0 * (r ^ 2 - wR ^ 2)) ≤ wc k * rexp (wb k * r ^ 2)
    rw [mul_assoc, ← exp_add]; split_ifs with z
    --> z : k = 0  ⊢ wc k * rexp (wb k * wR ^ 2 + wb 0 * (r ^ 2 - wR ^ 2)) ≤ wc k * rexp (wb k * r ^ 2)
    · subst z; apply le_of_eq; /-> hk : 0 < nW  ⊢ wc 0 * rexp (wb 0 * wR ^ 2 + wb 0 * (r ^ 2 - wR ^ 2)) = wc 0 * rexp (wb 0 * r ^ 2) -/ ring_nf
    --> z : ¬k = 0
    --> ⊢ min 0 (wc k) * rexp (wb k * wR ^ 2 + wb 0 * (r ^ 2 - wR ^ 2)) ≤ wc k * rexp (wb k * r ^ 2)
    · exact (mul_le_mul_of_nonpos_left (exp_le_exp.2 (by nlinarith [bk k hk])) (min_le_left _ _)).trans (mul_le_mul_of_nonneg_right (min_le_right _ _) (exp_nonneg _))
lemma grow {s u : ℝ} (hs : 0 < s) (h : u*s < 1) (P Y) : HI (fun x => G s P x * exp (u*‖x-Y‖^2)) (gGrow u s (‖P-Y‖^2)) := by
  obtain ⟨d, hd, e⟩ : ∃ d > 0, d = 1-u*s := ⟨_, sub_pos.2 h, rfl⟩
  have p := div_pos hs hd
  --> p : 0 < s / d
  refine (HI.mul ⟨(tG' p (d⁻¹ • (P-(u*s) • Y))).integrable, G_int p _⟩ _).cg (fun x => ?_) (mul_one _).symm
  --> x : Space
  --> ⊢ G s P x * rexp (u * ‖x - Y‖ ^ 2) = gGrow u s (‖P - Y‖ ^ 2) * G (s / d) (d⁻¹ • (P - (u * s) • Y)) x
  simp only [G, gN, gGrow, ← e]; rw [div_mul_div_comm, div_mul_eq_mul_div, ← exp_add, ← exp_add]; congr 1
  --> ⊢ rexp (-‖x - P‖ ^ 2 / s + u * ‖x - Y‖ ^ 2) = rexp (u / d * ‖P - Y‖ ^ 2 + -‖x - d⁻¹ • (P - (u * s) • Y)‖ ^ 2 / (s / d))
  · congr 1; simp [nsq]; field_simp; rw [e]; ring
  --> ⊢ √(π * s) ^ 3 = √d ^ 3 * √(π * (s / d)) ^ 3
  · sqs
lemma pairI {s t u : ℝ} (hs : 0 < s) (ht : 0 < t) (h : u*(s+t) < 1) (P Q) :
    HI (fun y : Config 2 => G s P (y 0) * (G t Q (y 1) * exp (u*‖y 1-y 0‖^2))) (gGrow u (s+t) (‖P-Q‖^2)) := by
  have a : u*t < 1 := by rcases le_total u 0 with c | c <;> nlinarith
  have d := sub_pos.2 a; have d' := sub_pos.2 h
  --> d : 0 < 1 - u * t;  d' : 0 < 1 - u * (s + t)
  have A := fun x => (grow ht a Q x).mul (G s P x)
  --> A : ∀ (x : Space), HI (fun x_1 => G s P x * (G t Q x_1 * rexp (u * ‖x_1 - x‖ ^ 2))) (G s P x * gGrow u t (‖Q - x‖ ^ 2))
  have B : HI (fun x => ∫ y, G s P x * (G t Q y * exp (u*‖y-x‖^2))) (gGrow u (s+t) (‖P-Q‖^2)) := by
    refine ((grow (u := u/(1-u*t)) hs (by rw [div_mul_eq_mul_div, div_lt_one d]; linarith) P Q).mul (1/√(1-u*t)^3)).cg (fun x => ?_) ?_
    --> x : Space  ⊢ … = 1 / √(1 - u * t) ^ 3 * (G s P x * rexp (u / (1 - u * t) * ‖x - Q‖ ^ 2))
    · rw [(A x).2, norm_sub_rev]; simp only [gGrow]; /-> ⊢ G s P x * (… / √(1 - u * t) ^ 3) = 1 / √(1 - u * t) ^ 3 * (G s P x * rexp (u / (1 - u * t) * ‖x - Q‖ ^ 2)) -/ ring
    --> ⊢ gGrow u (s + t) (‖P - Q‖ ^ 2) = 1 / √(1 - u * t) ^ 3 * gGrow (u / (1 - u * t)) s (‖P - Q‖ ^ 2)
    · simp only [gGrow]; rw [show 1-u/(1-u*t)*s = (1-u*(s+t))/(1-u*t) by field_simp; ring, sqrt_div d'.le, div_div_div_cancel_right₀ d.ne']; /-> ⊢ rexp (u / (1 - u * (s + t)) * ‖P - Q‖ ^ 2) / √(1 - u * (s + t)) ^ 3 = 1 / √(1 - u * t) ^ 3 * (rexp (u / (1 - u * (s + t)) * ‖P - Q‖ ^ 2) / (√(1 - u * (s + t)) / √(1 - u * t)) ^ 3) -/ field_simp
  have I : Integrable (fun p : Space × Space => G s P p.1 * (G t Q p.2 * exp (u*‖p.2-p.1‖^2))) (volume.prod volume) :=
    (integrable_prod_iff (Continuous.aestronglyMeasurable (by fun_prop))).2 ⟨.of_forall fun x => (A x).1, by simpa [abs_of_nonneg (G_nn _ _ _)] using B.1⟩
  have M := volume_preserving_finTwoArrow Space
  --> M : MeasurePreserving (⇑MeasurableEquiv.finTwoArrow) volume volume
  exact ⟨M.integrable_comp_of_integrable I, (M.integral_comp' _).trans ((integral_prod _ I).trans B.2)⟩
def tilt (A B : ℕ) (x : Space) := exp (uv A B 0*x 0+uv A B 1*x 1+uv A B 2*x 2+(tc A B-tc B A))
def pr (A a : ℕ) (y : Config 2) := pb (A*bm+a/bm) (y 0) * pb (A*bm+a%bm) (y 1)
def JJ (u : Config 2 → ℝ) (A p q : ℕ) := ∫ y, ob A p (y 0) * ob A q (y 1) * u y
section
variable (D : DD) (h : Bz.Facts) {A : ℕ} (hA : A < 5)
include D hA
lemma ixb {p} (hp : p < bm) : A*bm+p < nP := by have := D.mp; /-> this : 5 * bm ≤ nP -/ nlinarith
lemma tilted (B) {p q} (hp : p < bm) (hq : q < bm) (x) : pb (A*bm+p) x * pb (A*bm+q) x * tilt A B x = zS A B p q * G (zs A p q) (pt (zP A B p q)) x := by
  have a := D.p _ (ixb D hA hp); have b := D.p _ (ixb D hA hq)
  --> a : nC + (A * bm + p) < nB;  b : nC + (A * bm + q) < nB
  have s : 0 < zs A p q := D.w a b
  rw [pb, pb, D.mul a b, zS, mul_assoc, mul_assoc]; congr 1
  --> ⊢ G (gs (nC + (A * bm + p)) * gs (nC + (A * bm + q)) / (gs (nC + (A * bm + p)) + gs (nC + (A * bm + q)))) (pt fun k => gMean (gs (nC + (A * bm + p))) (gs (nC + (A * bm + q))) (gx (nC + (A * bm + p)) k) (gx (nC + (A * bm + q)) k)) x * tilt A B x = rexp (∑ k ∈ range 3, (uv A B k * pP (A * bm + p) (A * bm + q) k + zs A p q * uv A B k ^ 2 / 4) + (tc A B - tc B A)) * G (zs A p q) (pt (zP A B p q)) x
  change G (zs A p q) (pt (pP (A*bm+p) (A*bm+q))) x * _ = _
  --> ⊢ G (zs A p q) (pt (pP (A * bm + p) (A * bm + q))) x * tilt A B x = …
  simp only [G, gN, tilt]; rw [div_mul_eq_mul_div, ← mul_div_assoc, ← exp_add, ← exp_add]; congr 2
  --> ⊢ -‖x - pt (pP (A * bm + p) (A * bm + q))‖ ^ 2 / zs A p q + (uv A B 0 * x.ofLp 0 + uv A B 1 * x.ofLp 1 + uv A B 2 * x.ofLp 2 + (tc A B - tc B A)) = … + (tc A B - tc B A) + -‖x - pt (zP A B p q)‖ ^ 2 / zs A p q
  simp [nsq, pt, zP, sum_range_succ]; field_simp; ring
include h
lemma gramI {a b} (ha : a < mm) (hb : b < mm) : HI (fun y => pr A a y * pr A b y * (WW ‖y 1-y 0‖ * ∑ B ∈ range 5, tilt A B (y 0) * tilt A B (y 1))) (zGG A b a) := by
  have p := Nat.div_lt_of_lt_mul ha; have r := Nat.div_lt_of_lt_mul hb
  --> p : a / bm < bm;  r : b / bm < bm
  have q := Nat.mod_lt a D.m0; have s := Nat.mod_lt b D.m0
  --> q : a % bm < bm;  s : b % bm < bm
  simp only [pr, zGG]; generalize a/bm = i at *; generalize b/bm = j at *; generalize a%bm = k at *; generalize b%bm = l at *
  --> i : ℕ;  p : i < bm;  j : ℕ;  r : j < bm;  k : ℕ;  q : k < bm;  l : ℕ;  s : l < bm
  --> ⊢ HI (fun y => pb (A * bm + i) (y 0) * pb (A * bm + k) (y 1) * (pb (A * bm + j) (y 0) * pb (A * bm + l) (y 1)) * …) (∑ B ∈ range 5, zG A B i j k l)
  have s1 : 0 < zs A i j := D.w (D.p _ (ixb D hA p)) (D.p _ (ixb D hA r))
  have s2 : 0 < zs A k l := D.w (D.p _ (ixb D hA q)) (D.p _ (ixb D hA s))
  simp only [mul_sum]; refine HI.sum fun B _ => ?_
  --> B : ℕ;  x✝ : B < 5
  --> ⊢ HI (fun y => … * (WW ‖y 1 - y 0‖ * (tilt A B (y 0) * tilt A B (y 1)))) (zG A B i j k l)
  refine ((HI.sum (n := nW) fun n hn => (pairI (u := wb n) s1 s2 ?_ (pt (zP A B i j)) (pt (zP A B k l))).mul (wc n)).mul (zS A B i j * zS A B k l)).cg (fun y => ?_) (by rw [dpt]; /-> ⊢ zG A B i j k l = zS A B i j * zS A B k l * ∑ i_1 ∈ range nW, wc i_1 * gGrow (wb i_1) (zs A i j + zs A k l) (gSq (zP A B i j 0 - zP A B k l 0) (zP A B i j 1 - zP A B k l 1) (zP A B i j 2 - zP A B k l 2)) -/ rfl)
  --> n : ℕ;  hn : n < nW  ⊢ wb n * (zs A i j + zs A k l) < 1
  · have := mul_le_mul_of_nonneg_right (h.1.2.2.2.2.2.2.2 n hn) (add_pos s1 s2).le
    --> this : wb n * (zs A i j + zs A k l) ≤ wb 0 * (zs A i j + zs A k l)
    unfold zs at *; /-> s1 : 0 < pw (A * bm + i) (A * bm + j);  s2 : 0 < pw (A * bm + k) (A * bm + l);  this : wb n * (pw (A * bm + i) (A * bm + j) + pw (A * bm + k) (A * bm + l)) ≤ wb 0 * (pw (A * bm + i) (A * bm + j) + pw (A * bm + k) (A * bm + l))  ⊢ wb n * (pw (A * bm + i) (A * bm + j) + pw (A * bm + k) (A * bm + l)) < 1 -/ linarith [(h.2.2.2.1 A hA i p j r).2, (h.2.2.2.1 A hA k q l s).2]
  --> y : Config 2
  --> ⊢ … = zS A B i j * zS A B k l * ∑ i_1 ∈ range nW, wc i_1 * (G (zs A i j) (pt (zP A B i j)) (y 0) * (G (zs A k l) (pt (zP A B k l)) (y 1) * rexp (wb i_1 * ‖y 1 - y 0‖ ^ 2)))
  · have := congrArg₂ (· * ·) (tilted D hA B p r (y 0)) (tilted D hA B q s (y 1))
    --> this : pb (A * bm + i) (y 0) * pb (A * bm + j) (y 0) * tilt A B (y 0) * (pb (A * bm + k) (y 1) * pb (A * bm + l) (y 1) * tilt A B (y 1)) = zS A B i j * G (zs A i j) (pt (zP A B i j)) (y 0) * (zS A B k l * G (zs A k l) (pt (zP A B k l)) (y 1))
    simp only [WW, sum_mul, mul_sum]; /-> ⊢ ∑ i_1 ∈ range nW, … * (wc i_1 * rexp (wb i_1 * ‖y 1 - y 0‖ ^ 2) * (tilt A B (y 0) * tilt A B (y 1))) = ∑ i_1 ∈ range nW, zS A B i j * zS A B k l * (wc i_1 * …) -/ exact sc fun n _ => by linear_combination wc n * exp (wb n*‖y 1-y 0‖^2) * this
lemma zsym {a b} (ha : a < mm) (hb : b < mm) : zGG A a b = zGG A b a := by
  rw [← (gramI D h hA ha hb).2, ← (gramI D h hA hb ha).2]; /-> ⊢ ∫ (x : Config 2), (fun y => pr A b y * pr A a y * (WW ‖y 1 - y 0‖ * ∑ B ∈ range 5, tilt A B (y 0) * tilt A B (y 1))) x = ∫ (x : Config 2), (fun y => pr A a y * pr A b y * (WW ‖y 1 - y 0‖ * ∑ B ∈ range 5, tilt A B (y 0) * tilt A B (y 1))) x -/ simp only [mul_comm (pr A a _)]
lemma zX4_eq (k l) : zX4 A (max k l) (min k l) = ∑ b ∈ range mm, (∑ a ∈ range mm, zX2 A k a * zGG A b a) * zX2 A l b := by
  have e : ∀ k l, ∑ b ∈ range mm, zX3 A k b * zX2 A l b = ∑ b ∈ range mm, (∑ a ∈ range mm, zX2 A k a * zGG A b a) * zX2 A l b := fun k l =>
    sc fun b hb => congrArg (· * _) (sc fun a ha => by rcases le_total a b with c | c <;> simp [zG2, zG1, c, zsym D h hA ha hb])
  rw [zX4, e]; refine mmx (fun k l => ∑ b ∈ range mm, (∑ a ∈ range mm, zX2 A k a * zGG A b a) * zX2 A l b) (fun k l => ?_) k l
  --> ⊢ … = ∑ b ∈ range mm, (∑ a ∈ range mm, zX2 A l a * zGG A b a) * zX2 A k b
  simp only [sum_mul]; rw [sum_comm]; /-> ⊢ ∑ y ∈ range mm, ∑ x ∈ range mm, zX2 A k y * zGG A x y * zX2 A l x = ∑ x ∈ range mm, ∑ i ∈ range mm, zX2 A l i * zGG A x i * zX2 A k x -/ exact sc fun a ha => sc fun b hb => by rw [zsym D h hA ha hb]; /-> a : ℕ;  ha : a < mm;  b : ℕ;  hb : b < mm  ⊢ zX2 A k a * zGG A b a * zX2 A l b = zX2 A l b * zGG A b a * zX2 A k a -/ ring
lemma xiI (z : ℕ → ℝ) : ∃ v ≤ ∑ k ∈ range mm, z k^2, HI (fun y => WW ‖y 1-y 0‖ * ∑ B ∈ range 5, (∑ a ∈ range mm, vm mm z (zX2 A) a * pr A a y)^2 * (tilt A B (y 0) * tilt A B (y 1))) v := by
  refine ⟨quad mm (fun a b => zGG A b a) (vm mm z (zX2 A)), ?_, ?_⟩
  --> ⊢ quad mm (fun a b => zGG A b a) (vm mm z (zX2 A)) ≤ ∑ k ∈ range mm, z k ^ 2
  · rw [quad_vm]; simp only [← zX4_eq D h hA]; refine (quad_le (h.2.2.2.2.2.1 A hA) z).trans ?_
    --> ⊢ quad mm (fun i j => ↑(if i = j then 1 else 0)) z ≤ ∑ k ∈ range mm, z k ^ 2
    push_cast; /-> ⊢ quad mm (fun i j => if i = j then 1 else 0) z ≤ ∑ k ∈ range mm, z k ^ 2 -/ simp [quad_diagonal]
  --> ⊢ HI … (quad mm (fun a b => zGG A b a) (vm mm z (zX2 A)))
  · generalize vm mm z (zX2 A) = c
    --> c : ℕ → ℝ
    --> ⊢ HI (fun y => WW ‖y 1 - y 0‖ * ∑ B ∈ range 5, (∑ a ∈ range mm, c a * pr A a y) ^ 2 * (tilt A B (y 0) * tilt A B (y 1))) (quad mm (fun a b => zGG A b a) c)
    refine (HI.sum fun a ha => HI.sum fun b hb => (gramI D h hA ha hb).mul (c a*c b)).cg (fun y => ?_) (sc fun _ _ => sc fun _ _ => by ring)
    --> y : Config 2
    --> ⊢ … = ∑ i ∈ range mm, ∑ i_1 ∈ range mm, c i * c i_1 * (pr A i y * pr A i_1 y * (WW ‖y 1 - y 0‖ * ∑ B ∈ range 5, tilt A B (y 0) * tilt A B (y 1)))
    rw [← mul_sum, mul_left_comm, sq, sum_mul_sum]; simp only [sum_mul]; /-> ⊢ ∑ x ∈ range mm, ∑ i ∈ range mm, c x * pr A x y * (c i * pr A i y) * (WW ‖y 1 - y 0‖ * ∑ i ∈ range 5, tilt A i (y 0) * tilt A i (y 1)) = ∑ i ∈ range mm, ∑ i_1 ∈ range mm, c i * c i_1 * (pr A i y * pr A i_1 y * (WW ‖y 1 - y 0‖ * ∑ i ∈ range 5, tilt A i (y 0) * tilt A i (y 1))) -/ exact sc fun _ _ => sc fun _ _ => by ring
lemma ob_loc {p} (hp : p < bm) (x) : ob A p x = ∑ i ∈ range bm, zT A p i * pb (A*bm+i) x := by
  rw [ob, lc, sc fun k hk => by rw [h.2.2.2.2.1 A hA p hp k hk, sum_mul], sum_comm]
  --> ⊢ ∑ y ∈ range bm, ∑ x_1 ∈ range nP, (if x_1 = A * bm + y then zT A p y else 0) * pb x_1 x = …
  exact sc fun i hi => by simp [ixb D hA hi]
lemma xi_eq (k y) : ∑ a ∈ range mm, zX2 A k a * pr A a y = ∑ p ∈ range bm, ∑ q ∈ range bm, zX A p q k * (ob A p (y 0) * ob A q (y 1)) := by
  simp only [zX2, sum_mul]; rw [sum_comm]; refine sc fun p hp => ?_
  --> p : ℕ;  hp : p < bm  ⊢ ∑ x ∈ range mm, zT A p (x / bm) * zX1 A k p (x % bm) * pr A x y = …
  simp only [zX1, sum_mul, mul_sum]; rw [sum_comm]; refine sc fun q hq => ?_
  --> q : ℕ;  hq : q < bm
  --> ⊢ ∑ x ∈ range mm, zT A p (x / bm) * (zX A p q k * zT A q (x % bm)) * pr A x y = …
  rw [ob_loc D h hA hp, ob_loc D h hA hq, sum_mul_sum, ← sum_range_div_mod, mul_sum]; /-> ⊢ … = ∑ i ∈ range (bm * bm), zX A p q k * (zT A p (i / bm) * pb (A * bm + i / bm) (y 0) * (zT A q (i % bm) * pb (A * bm + i % bm) (y 1))) -/ exact sc fun _ _ => by unfold pr; /-> x✝ : x✝¹ < mm  ⊢ zT A p (x✝¹ / bm) * (zX A p q k * zT A q (x✝¹ % bm)) * (pb (A * bm + x✝¹ / bm) (y 0) * pb (A * bm + x✝¹ % bm) (y 1)) = zX A p q k * (zT A p (x✝¹ / bm) * pb (A * bm + x✝¹ / bm) (y 0) * (zT A q (x✝¹ % bm) * pb (A * bm + x✝¹ % bm) (y 1))) -/ ring
end
lemma cs5 (x : ℕ → ℝ) (r : ℕ → ℕ → ℝ) (h0 : ∀ a b, 0 < r a b) (h : ∀ a b, r a b * r b a = 1) (n) : (∑ a ∈ range n, x a)^2 ≤ ∑ a ∈ range n, ∑ b ∈ range n, x a^2 * r a b := by
  have := sle (n := n) fun a _ => sle (n := n) fun b _ => amgm (a := x a) (b := x b) (h0 b a) (h a b).ge
  --> this : ∑ i ∈ range n, ∑ i_1 ∈ range n, 2 * (x i * x i_1) ≤ ∑ i ∈ range n, ∑ i_1 ∈ range n, (r i i_1 * x i ^ 2 + r i_1 i * x i_1 ^ 2)
  simp only [sum_add_distrib, mul_comm (r _ _)] at this
  --> this : … ≤ ∑ x_1 ∈ range n, ∑ x_2 ∈ range n, x x_1 ^ 2 * r x_1 x_2 + ∑ x_1 ∈ range n, ∑ x_2 ∈ range n, x x_2 ^ 2 * r x_2 x_1
  rw [sum_comm (f := fun a b => x b^2 * r b a)] at this
  --> this : … ≤ … + ∑ y ∈ range n, ∑ x_1 ∈ range n, x y ^ 2 * r y x_1
  simp only [← mul_sum, ← sum_mul] at this ⊢; /-> this : 2 * ((∑ i ∈ range n, x i) * ∑ i ∈ range n, x i) ≤ ∑ x_1 ∈ range n, x x_1 ^ 2 * ∑ i ∈ range n, r x_1 i + ∑ x_1 ∈ range n, x x_1 ^ 2 * ∑ i ∈ range n, r x_1 i  ⊢ (∑ a ∈ range n, x a) ^ 2 ≤ ∑ x_1 ∈ range n, x x_1 ^ 2 * ∑ i ∈ range n, r x_1 i -/ linarith
lemma w_wrem : Weight fun y : Config 2 => wrem ‖y 0-y 1‖ := by
  have := (slow_softCoulomb muK (r := fun y : Config 2 => ‖y 0-y 1‖) (by fun_prop)).weight
  --> this : Weight fun x => softCoulomb muK ‖x 0 - x 1‖
  exact Weight.sub (by fun_prop) (this.const_mul _)
lemma bazley (D : DD) (h : Bz.Facts) {u} (hu : Test u) :
    ∑ A ∈ range 5, ∑ k ∈ range mm, (∑ p ∈ range bm, ∑ q ∈ range bm, zX A p q k * JJ u A p q)^2 ≤ ∫ y, wrem ‖y 0-y 1‖ * u y^2 := by
  let z A k := ∑ p ∈ range bm, ∑ q ∈ range bm, zX A p q k * JJ u A p q
  let ξ A y := ∑ a ∈ range mm, vm mm (z A) (zX2 A) a * pr A a y
  choose! v hv I using fun A hA => xiI D h (A := A) hA (z A)
  --> v : ℕ → ℝ;  hv : ∀ A < 5, v A ≤ ∑ k ∈ range mm, z A k ^ 2
  --> I : ∀ A < 5, HI (fun y => WW ‖y 1 - y 0‖ * ∑ B ∈ range 5, (∑ a ∈ range mm, vm mm (z A) (zX2 A) a * pr A a y) ^ 2 * (tilt A B (y 0) * tilt A B (y 1))) (v A)
  have j : ∀ A p q, HI (fun y => ob A p (y 0) * ob A q (y 1) * u y) (JJ u A p q) := fun A p q => ⟨by
    --> A p q : ℕ  ⊢ Integrable (fun y => ob A p (y 0) * ob A q (y 1) * u y) volume
    have a : Trial (ob A p) := tlc D.tp _; have b : Trial (ob A q) := tlc D.tp _
    fun_prop, rfl⟩
  have L : ∀ A < 5, HI (fun y => ξ A y * u y) (∑ k ∈ range mm, z A k^2) := fun A hA => by
    --> A : ℕ;  hA : A < 5  ⊢ HI (fun y => ξ A y * u y) (∑ k ∈ range mm, z A k ^ 2)
    refine (HI.sum (n := mm) fun k _ => (HI.sum (n := bm) fun p _ => HI.sum (n := bm) fun q _ => (j A p q).mul (zX A p q k)).mul (z A k)).cg (fun y => ?_) (sc fun _ _ => sq _)
    --> y : Config 2
    --> ⊢ ξ A y * u y = ∑ i ∈ range mm, z A i * ∑ i_1 ∈ range bm, ∑ i_2 ∈ range bm, zX A i_1 i_2 i * (ob A i_1 (y 0) * ob A i_2 (y 1) * u y)
    simp only [ξ, vm_sum, xi_eq D h hA]; /-> ⊢ (∑ x ∈ range mm, z A x * ∑ p ∈ range bm, ∑ q ∈ range bm, zX A p q x * (ob A p (y 0) * ob A q (y 1))) * u y = … -/ simp only [sum_mul, mul_assoc]
  have K : HI (fun y => wrem ‖y 0-y 1‖ * u y^2) _ := ⟨(fun (w : Config 2 → ℝ) (hw : Weight w) => (by fun_prop : Integrable fun y => w y * u y^2)) _ w_wrem, rfl⟩
  --> K : HI (fun y => wrem ‖y 0 - y 1‖ * u y ^ 2) (∫ (x : Config 2), (fun y => wrem ‖y 0 - y 1‖ * u y ^ 2) x)
  have := ((HI.sum L).mul 2).le ((HI.sum I).add K) (ae_distinct.mono fun y hy => by
    --> y : Config 2;  hy : ∀ (i j : Fin 2), i ≠ j → y i ≠ y j
    --> ⊢ 2 * ∑ i ∈ range 5, ξ i y * u y ≤ ∑ i ∈ range 5, WW ‖y 1 - y 0‖ * ∑ B ∈ range 5, (∑ a ∈ range mm, vm mm (z i) (zX2 i) a * pr i a y) ^ 2 * (tilt i B (y 0) * tilt i B (y 1)) + wrem ‖y 0 - y 1‖ * u y ^ 2
    obtain ⟨a, b⟩ := W_ok h (norm_sub_pos_iff.2 (hy 0 1 (by simp)))
    --> a : 0 < wrem ‖y 0 - y 1‖;  b : 1 ≤ WW ‖y 0 - y 1‖ * wrem ‖y 0 - y 1‖
    rw [← sum_mul, ← mul_sum, norm_sub_rev (y 1)]
    --> ⊢ 2 * ((∑ i ∈ range 5, ξ i y) * u y) ≤ WW ‖y 0 - y 1‖ * ∑ i ∈ range 5, … + wrem ‖y 0 - y 1‖ * u y ^ 2
    refine (amgm a b).trans (add_le_add (mul_le_mul_of_nonneg_left (cs5 _ _ (fun _ _ => by unfold tilt; positivity) (fun _ _ => ?_) _) (by nlinarith)) le_rfl)
    --> x✝¹ x✝ : ℕ  ⊢ tilt x✝¹ x✝ (y 0) * tilt x✝¹ x✝ (y 1) * (tilt x✝ x✝¹ (y 0) * tilt x✝ x✝¹ (y 1)) = 1
    simp only [tilt, ← exp_add, exp_eq_one_iff, uv]; ring)
  --> this : 2 * ∑ i ∈ range 5, ∑ k ∈ range mm, z i k ^ 2 ≤ ∑ i ∈ range 5, v i + ∫ (x : Config 2), (fun y => wrem ‖y 0 - y 1‖ * u y ^ 2) x
  have := sle hv
  --> this : ∑ i ∈ range 5, v i ≤ ∑ i ∈ range 5, ∑ k ∈ range mm, z i k ^ 2
  change ∑ A ∈ range 5, ∑ k ∈ range mm, z A k^2 ≤ _; /-> ⊢ ∑ A ∈ range 5, ∑ k ∈ range mm, z A k ^ 2 ≤ ∫ (y : Config 2), wrem ‖y 0 - y 1‖ * u y ^ 2 -/ linarith
end Z
end
end

-- Module Fe
def Fe.Facts : Prop :=
  (∀ «A» : ℕ, «A» < (5 : ℕ) → (Numerics.psd Numerics.«nn» fun «a» «b» : ℕ => ((Numerics.«qR» «A» («a» / Numerics.«bn») («a» % Numerics.«bn») («b» / Numerics.«bn») («b» % Numerics.«bn»)) + (Numerics.«qR» «A» («a» % Numerics.«bn») («a» / Numerics.«bn») («b» % Numerics.«bn») … (the rest restates the numerics in Lean)
section
noncomputable section
namespace Z
open QM Real Finset Numerics SpinOrbitals
def S4 (F : ℕ → ℕ → ℕ → ℕ → ℝ) := ∑ p ∈ range bn, ∑ q ∈ range bn, ∑ r ∈ range bn, ∑ s ∈ range bn, F p q r s
lemma S4c {F K : ℕ → ℕ → ℕ → ℕ → ℝ} (h : ∀ p < bn, ∀ q < bn, ∀ r < bn, ∀ s < bn, F p q r s = K p q r s) : S4 F = S4 K :=
  sc fun p hp => sc fun q hq => sc fun r hr => sc fun s hs => h p hp q hq r hr s hs
lemma S4a (F K : ℕ → ℕ → ℕ → ℕ → ℝ) : S4 (fun p q r s => F p q r s + K p q r s) = S4 F + S4 K := by simp only [S4, sum_add_distrib]
lemma S4m (c) (F : ℕ → ℕ → ℕ → ℕ → ℝ) : S4 (fun p q r s => c * F p q r s) = c * S4 F := by simp only [S4, mul_sum]
lemma w1 (F) : S4 F = S4 fun p q r s => F q p r s := sum_comm
lemma w2 (F) : S4 F = S4 fun p q r s => F p r q s := sc fun _ _ => sum_comm
lemma w3 (F) : S4 F = S4 fun p q r s => F p q s r := sc fun _ _ => sc fun _ _ => sum_comm
lemma qY_eq (t A p q r s) : qY t A p q r s = ∑ k ∈ range (qn t A), qT t A (p*bn+q) k * qT t A (r*bn+s) k :=
  mmx (fun a b => ∑ k ∈ range (qn t A), qT t A a k * qT t A b k) (fun _ _ => sc fun _ _ => mul_comm _ _) _ _
lemma qW_eq (A p q r s) : qW A p q r s = qW0 A p q r s := by
  unfold qW qW1; split_ifs
  --> h✝ : r ≤ p  ⊢ qW0 A p q r s = qW0 A p q r s
  · rfl
  --> h✝¹ : ¬r ≤ p;  h✝ : p ≤ r  ⊢ qW0 A r s p q = qW0 A p q r s
  · exact if_congr (by tauto) (sc fun _ _ => mul_comm _ _) rfl
  --> h✝¹ : ¬r ≤ p;  h✝ : ¬p ≤ r  ⊢ 0 = qW0 A p q r s
  · omega
def vv (t A : ℕ) (u : ℕ → ℕ → Fock) (k : ℕ) := ∑ p ∈ range bn, ∑ q ∈ range bn, qT t A (p*bn+q) k • u p q
lemma vv_eq (t A u) : ∑ k ∈ range (qn t A), inner ℝ (vv t A u k) (vv t A u k) = S4 fun p q r s => qY t A p q r s * inner ℝ (u p q) (u r s) := by
  simp only [vv, sum_inner]; simp only [inner_sum, real_inner_smul_left, real_inner_smul_right, qY_eq, sum_mul]
  --> ⊢ ∑ x ∈ range (qn t A), ∑ x_1 ∈ range bn, ∑ x_2 ∈ range bn, ∑ x_3 ∈ range bn, ∑ x_4 ∈ range bn, qT t A (x_3 * bn + x_4) x * (qT t A (x_1 * bn + x_2) x * inner ℝ (u x_1 x_2) (u x_3 x_4)) = S4 fun p q r s => ∑ i ∈ range (qn t A), qT t A (p * bn + q) i * qT t A (r * bn + s) i * inner ℝ (u p q) (u r s)
  iterate 4 (rw [sum_comm]; refine sc fun _ _ => ?_)
  --> x✝⁶ : x✝⁷ < bn;  x✝⁴ : x✝⁵ < bn;  x✝² : x✝³ < bn;  x✝ : x✝¹ < bn
  --> ⊢ ∑ x ∈ range (qn t A), qT t A (x✝³ * bn + x✝¹) x * (qT t A (x✝⁷ * bn + x✝⁵) x * inner ℝ (u x✝⁷ x✝⁵) (u x✝³ x✝¹)) = (fun p q r s => …) x✝⁷ x✝⁵ x✝³ x✝¹
  exact sc fun _ _ => by ring
lemma vv_nn (t A) (u : ℕ → ℕ → Fock) : 0 ≤ S4 fun p q r s => qY t A p q r s * inner ℝ (u p q) (u r s) := by
  rw [← vv_eq]; /-> ⊢ 0 ≤ ∑ k ∈ range (qn t A), inner ℝ (vv t A u k) (vv t A u k) -/ exact sum_nonneg fun _ _ => real_inner_self_nonneg
lemma S4_dm (F) : S4 F = ∑ a ∈ range nn, ∑ b ∈ range nn, F (a/bn) (a%bn) (b/bn) (b%bn) := by
  rw [S4, ← sum_range_div_mod]; /-> ⊢ ∑ p ∈ range (bn * bn), ∑ r ∈ range bn, ∑ s ∈ range bn, F (p / bn) (p % bn) r s = … -/ exact sc fun _ _ => (sum_range_div_mod ..).symm
section
variable {σ ct : ℕ → ℕ} (m : SpinOrbitals σ ct)
def md (p a : ℕ) := 2*p+a
lemma dmd (p q a b) (ha : a < 2) (hb : b < 2) : δ (md p a) (md q b) = if a = b then δ p q else 0 := by
  unfold δ md; split_ifs <;> first | rfl | omega
def g1 (p r : ℕ) := ∑ a ∈ range 2, m.γ (md p a) (md r a)
def g2 (p q r s : ℕ) := ∑ a ∈ range 2, ∑ b ∈ range 2, m.Γ (md p a) (md q b) (md r a) (md s b)
lemma sos (h : Fe.Facts) {A} (hA : A < 5) : ∑ p ∈ range bn, ∑ r ∈ range bn, qM A p r * g1 m p r - qC A ≤ 1/2 * S4 fun p q r s => qW A p q r s * g2 m p q r s := by
  have d00 := fun p q => (dmd p q 0 0 (by simp) (by simp)).trans (if_pos rfl)
  --> d00 : ∀ (p q : ℕ), δ (md p 0) (md q 0) = δ p q
  have d11 := fun p q => (dmd p q 1 1 (by simp) (by simp)).trans (if_pos rfl)
  --> d11 : ∀ (p q : ℕ), δ (md p 1) (md q 1) = δ p q
  have d01 := fun p q => (dmd p q 0 1 (by simp) (by simp)).trans (if_neg (by simp))
  --> d01 : ∀ (p q : ℕ), δ (md p 0) (md q 1) = 0
  have d10 := fun p q => (dmd p q 1 0 (by simp) (by simp)).trans (if_neg (by simp))
  --> d10 : ∀ (p q : ℕ), δ (md p 1) (md q 0) = 0
  have s2 : ∀ f : ℕ → ℝ, ∑ a ∈ range 2, f a = f 0 + f 1 := fun f => by simp [sum_range_succ]
  have hD : 0 ≤ S4 fun p q r s => qR A p q r s * g2 m p q r s := by
    have k := fun a b => Fock.sum_inner_nonneg (h.1 A hA) fun i => m.a (md (i%bn) b) (m.a (md (i/bn) a) m.Ψ)
    --> k : ∀ (a b : ℕ), 0 ≤ ∑ i ∈ range nn, ∑ j ∈ range nn, (qR A (i / bn) (i % bn) (j / bn) (j % bn) + qR A (i % bn) (i / bn) (j % bn) (j / bn)) * inner ℝ ((m.a (md (i % bn) b)) ((m.a (md (i / bn) a)) m.Ψ)) ((m.a (md (j % bn) b)) ((m.a (md (j / bn) a)) m.Ψ))
    have : 0 ≤ S4 fun p q r s => (qR A p q r s + qR A q p s r) * g2 m p q r s := by
      rw [S4_dm]; simp only [g2, s2, mul_add, sum_add_distrib]
      exact add_nonneg (add_nonneg (k 0 0) (k 0 1)) (add_nonneg (k 1 0) (k 1 1))
    have e : S4 (fun p q r s => qR A q p s r * g2 m p q r s) = S4 fun p q r s => qR A p q r s * g2 m p q r s := by
      rw [w1, w3]; refine S4c fun p _ q _ r _ s _ => congrArg _ ?_
      --> p : ℕ;  x✝³ : p < bn;  q : ℕ;  x✝² : q < bn;  r : ℕ;  x✝¹ : r < bn;  s : ℕ;  x✝ : s < bn
      --> ⊢ g2 m q p s r = g2 m p q r s
      rw [g2, sum_comm]; /-> ⊢ ∑ y ∈ range 2, ∑ x ∈ range 2, m.Γ (md q x) (md p y) (md s x) (md r y) = g2 m p q r s -/ exact sc fun _ _ => sc fun _ _ => by rw [m.Γ_swap_left, m.Γ_swap_right, neg_neg]
    simp only [add_mul, S4a] at this; /-> this : 0 ≤ (S4 fun p q r s => qR A p q r s * g2 m p q r s) + S4 fun p q r s => qR A q p s r * g2 m p q r s -/ linarith
  have hQ : 0 ≤ S4 fun p q r s => qY 0 A p q r s * g2 m p q r s + 4*(δ q s*(δ p r*qY 0 A p q r s)) + (-2)*(δ p s*(δ q r*qY 0 A p q r s))
      + (-2)*(δ q s*(qY 0 A p q r s*g1 m p r)) + (-2)*(δ p r*(qY 0 A p q r s*g1 m q s)) + δ p s*(qY 0 A p q r s*g1 m q r) + δ q r*(qY 0 A p q r s*g1 m p s) := by
    have k := fun a b => vv_nn 0 A fun p q => m.c (md p a) (m.c (md q b) m.Ψ)
    --> k : ∀ (a b : ℕ), 0 ≤ S4 fun p q r s => qY 0 A p q r s * inner ℝ ((m.c (md p a)) ((m.c (md q b)) m.Ψ)) ((m.c (md r a)) ((m.c (md s b)) m.Ψ))
    refine (add_nonneg (add_nonneg (k 0 0) (k 0 1)) (add_nonneg (k 1 0) (k 1 1))).trans_eq ?_
    simp only [← S4a]; refine S4c fun p _ q _ r _ s _ => ?_
    --> p : ℕ;  x✝³ : p < bn;  q : ℕ;  x✝² : q < bn;  r : ℕ;  x✝¹ : r < bn;  s : ℕ;  x✝ : s < bn
    --> ⊢ qY 0 A p q r s * inner ℝ ((m.c (md p 0)) ((m.c (md q 0)) m.Ψ)) ((m.c (md r 0)) ((m.c (md s 0)) m.Ψ)) + qY 0 A p q r s * inner ℝ ((m.c (md p 0)) ((m.c (md q 1)) m.Ψ)) ((m.c (md r 0)) ((m.c (md s 1)) m.Ψ)) + (qY 0 A p q r s * inner ℝ ((m.c (md p 1)) ((m.c (md q 0)) m.Ψ)) ((m.c (md r 1)) ((m.c (md s 0)) m.Ψ)) + qY 0 A p q r s * inner ℝ ((m.c (md p 1)) ((m.c (md q 1)) m.Ψ)) ((m.c (md r 1)) ((m.c (md s 1)) m.Ψ))) = …
    simp only [m.Q, d00, d01, d10, d11, g1, g2, s2, m.γ_comm (md s _), m.γ_comm (md r _), m.Γ_comm (md r _) (md s _)]; ring
  let E (a b p q : ℕ) := m.c (md q b) (m.a (md p a) m.Ψ)
  have hT : 0 ≤ S4 fun p q r s => 3*(δ q s*(qY 1 A p q r s*g1 m p r)) + (-2)*(qY 1 A p q r s*g2 m p s r q) + (-1)*(qY 1 A p q r s*g2 m p s q r) := by
    have k := add_nonneg (vv_nn 1 A (E 0 1)) (vv_nn 1 A (E 1 0))
    --> k : 0 ≤ (S4 fun p q r s => qY 1 A p q r s * inner ℝ (E 0 1 p q) (E 0 1 r s)) + S4 fun p q r s => qY 1 A p q r s * inner ℝ (E 1 0 p q) (E 1 0 r s)
    refine (add_nonneg (add_nonneg k k) (vv_nn 1 A fun p q => E 0 0 p q - E 1 1 p q)).trans_eq ?_
    --> ⊢ (((S4 fun p q r s => qY 1 A p q r s * inner ℝ (E 0 1 p q) (E 0 1 r s)) + S4 fun p q r s => qY 1 A p q r s * inner ℝ (E 1 0 p q) (E 1 0 r s)) + ((S4 fun p q r s => qY 1 A p q r s * inner ℝ (E 0 1 p q) (E 0 1 r s)) + S4 fun p q r s => qY 1 A p q r s * inner ℝ (E 1 0 p q) (E 1 0 r s)) + S4 fun p q r s => qY 1 A p q r s * inner ℝ (E 0 0 p q - E 1 1 p q) (E 0 0 r s - E 1 1 r s)) = …
    simp only [← S4a]; refine S4c fun p _ q _ r _ s _ => ?_
    --> p : ℕ;  x✝³ : p < bn;  q : ℕ;  x✝² : q < bn;  r : ℕ;  x✝¹ : r < bn;  s : ℕ;  x✝ : s < bn
    --> ⊢ qY 1 A p q r s * inner ℝ (E 0 1 p q) (E 0 1 r s) + qY 1 A p q r s * inner ℝ (E 1 0 p q) (E 1 0 r s) + (qY 1 A p q r s * inner ℝ (E 0 1 p q) (E 0 1 r s) + qY 1 A p q r s * inner ℝ (E 1 0 p q) (E 1 0 r s)) + qY 1 A p q r s * inner ℝ (E 0 0 p q - E 1 1 p q) (E 0 0 r s - E 1 1 r s) = 3 * (δ q s * (qY 1 A p q r s * g1 m p r)) + -2 * (qY 1 A p q r s * g2 m p s r q) + -1 * (qY 1 A p q r s * g2 m p s q r)
    simp only [E, inner_sub_left, inner_sub_right, m.G, d00, d01, d10, d11, g1, g2, s2, m.Γ_swap_right _ _ (md q _) (md r _)]; ring
  have hS : 0 ≤ (S4 fun p q r s => δ q s*(qY 2 A p q r s*g1 m p r) + qY 2 A p q r s*g2 m p s q r) + 2 * ∑ p ∈ range bn, ∑ q ∈ range bn, qb A p q * g1 m p q + ∑ k ∈ range (qn 2 A), qc A k^2 := by
    refine (sum_nonneg (s := range (qn 2 A)) fun k _ => real_inner_self_nonneg (x := vv 2 A (fun p q => E 0 0 p q + E 1 1 p q) k + qc A k • m.Ψ)).trans_eq ?_
    --> ⊢ ∑ i ∈ range (qn 2 A), inner ℝ (vv 2 A (fun p q => E 0 0 p q + E 1 1 p q) i + qc A i • m.Ψ) (vv 2 A (fun p q => E 0 0 p q + E 1 1 p q) i + qc A i • m.Ψ) = …
    simp only [real_inner_add_add_self, sum_add_distrib, vv_eq, ← mul_sum]
    --> ⊢ (S4 fun p q r s => qY 2 A p q r s * inner ℝ (E 0 0 p q + E 1 1 p q) (E 0 0 r s + E 1 1 r s)) + 2 * ∑ i ∈ range (qn 2 A), inner ℝ (vv 2 A (fun p q => E 0 0 p q + E 1 1 p q) i) (qc A i • m.Ψ) + ∑ x ∈ range (qn 2 A), inner ℝ (qc A x • m.Ψ) (qc A x • m.Ψ) = …
    refine congrArg₂ _ (congrArg₂ _ (S4c fun p _ q _ r _ s _ => ?_) (congrArg _ ?_)) (sc fun _ _ => ?_)
    --> p : ℕ;  x✝³ : p < bn;  q : ℕ;  x✝² : q < bn;  r : ℕ;  x✝¹ : r < bn;  s : ℕ;  x✝ : s < bn
    --> ⊢ qY 2 A p q r s * inner ℝ (E 0 0 p q + E 1 1 p q) (E 0 0 r s + E 1 1 r s) = δ q s * (qY 2 A p q r s * g1 m p r) + qY 2 A p q r s * g2 m p s q r
    · simp only [E, inner_add_left, inner_add_right, m.G, d00, d01, d10, d11, g1, g2, s2, m.Γ_swap_right _ _ (md q _) (md r _)]; ring
    --> ⊢ ∑ i ∈ range (qn 2 A), inner ℝ (vv 2 A (fun p q => E 0 0 p q + E 1 1 p q) i) (qc A i • m.Ψ) = ∑ p ∈ range bn, ∑ q ∈ range bn, qb A p q * g1 m p q
    · simp only [vv, sum_inner, qb, sum_mul]
      --> ⊢ ∑ x ∈ range (qn 2 A), ∑ x_1 ∈ range bn, ∑ i ∈ range bn, inner ℝ (qT 2 A (x_1 * bn + i) x • (E 0 0 x_1 i + E 1 1 x_1 i)) (qc A x • m.Ψ) = ∑ x ∈ range bn, ∑ q ∈ range bn, ∑ i ∈ range (qn 2 A), qc A i * qT 2 A (x * bn + q) i * g1 m x q
      iterate 2 (rw [sum_comm]; refine sc fun _ _ => ?_)
      --> x✝² : x✝³ < bn;  x✝ : x✝¹ < bn
      --> ⊢ ∑ x ∈ range (qn 2 A), inner ℝ (qT 2 A (x✝³ * bn + x✝¹) x • (E 0 0 x✝³ x✝¹ + E 1 1 x✝³ x✝¹)) (qc A x • m.Ψ) = ∑ i ∈ range (qn 2 A), qc A i * qT 2 A (x✝³ * bn + x✝¹) i * g1 m x✝³ x✝¹
      refine sc fun _ _ => ?_
      --> x✝⁴ : x✝⁵ < bn;  x✝ : x✝¹ < qn 2 A
      --> ⊢ inner ℝ (qT 2 A (x✝⁵ * bn + x✝³) x✝¹ • (E 0 0 x✝⁵ x✝³ + E 1 1 x✝⁵ x✝³)) (qc A x✝¹ • m.Ψ) = qc A x✝¹ * qT 2 A (x✝⁵ * bn + x✝³) x✝¹ * g1 m x✝⁵ x✝³
      simp only [real_inner_smul_left, real_inner_smul_right, inner_add_left, E, m.adjoint, g1, s2, γ]; /-> ⊢ qc A x✝¹ * (qT 2 A (x✝⁵ * bn + x✝³) x✝¹ * (inner ℝ ((m.a (md x✝⁵ 0)) m.Ψ) ((m.a (md x✝³ 0)) m.Ψ) + inner ℝ ((m.a (md x✝⁵ 1)) m.Ψ) ((m.a (md x✝³ 1)) m.Ψ))) = … * (inner ℝ ((m.a (md x✝⁵ 0)) m.Ψ) ((m.a (md x✝³ 0)) m.Ψ) + inner ℝ ((m.a (md x✝⁵ 1)) m.Ψ) ((m.a (md x✝³ 1)) m.Ψ)) -/ ring
    --> x✝ : x✝¹ < qn 2 A  ⊢ inner ℝ (qc A x✝¹ • m.Ψ) (qc A x✝¹ • m.Ψ) = qc A x✝¹ ^ 2
    · simp only [real_inner_smul_left, real_inner_smul_right, m.normal]; /-> ⊢ qc A x✝¹ * (qc A x✝¹ * 1) = qc A x✝¹ ^ 2 -/ ring
  have p1 : ∀ t, S4 (fun p q r s => qY t A p q r s*g2 m p s q r) = S4 fun p q r s => qY t A p r s q*g2 m p q r s := fun t => by rw [w3, w2]
  have p2 : S4 (fun p q r s => qY 1 A p q r s*g2 m p s r q) = S4 fun p q r s => qY 1 A p s r q*g2 m p q r s := by rw [w3, w2, w3]
  have c1 : ∀ F : ℕ → ℕ → ℕ → ℕ → ℝ, S4 (fun p q r s => δ q s * F p q r s) = ∑ p ∈ range bn, ∑ r ∈ range bn, ∑ q ∈ range bn, F p q r q := fun F => by
    --> F : ℕ → ℕ → ℕ → ℕ → ℝ
    --> ⊢ (S4 fun p q r s => δ q s * F p q r s) = ∑ p ∈ range bn, ∑ r ∈ range bn, ∑ q ∈ range bn, F p q r q
    rw [w2]; /-> ⊢ (S4 fun p q r s => δ r s * F p r q s) = ∑ p ∈ range bn, ∑ r ∈ range bn, ∑ q ∈ range bn, F p q r q -/ exact sc fun _ _ => sc fun _ _ => sc fun q hq => by simp [δ, hq]
  have c2 : ∀ F : ℕ → ℕ → ℕ → ℕ → ℝ, S4 (fun p q r s => δ p s * F p q r s) = ∑ p ∈ range bn, ∑ r ∈ range bn, ∑ q ∈ range bn, F q p r q := fun F => by rw [w1, c1]
  have c3 : ∀ F : ℕ → ℕ → ℕ → ℕ → ℝ, S4 (fun p q r s => δ p r * F p q r s) = ∑ p ∈ range bn, ∑ r ∈ range bn, ∑ q ∈ range bn, F q p q r := fun F => by rw [w3, c2]
  have c4 : ∀ F : ℕ → ℕ → ℕ → ℕ → ℝ, S4 (fun p q r s => δ q r * F p q r s) = ∑ p ∈ range bn, ∑ r ∈ range bn, ∑ q ∈ range bn, F p q q r := fun F => by rw [w3, c1]
  have c5 : ∀ F : ℕ → ℕ → ℕ → ℝ, ∑ p ∈ range bn, ∑ r ∈ range bn, ∑ q ∈ range bn, δ p r * F p r q = ∑ p ∈ range bn, ∑ q ∈ range bn, F p p q := fun F => sc fun p hp => by simp [δ, hp]
  rw [S4c (K := fun p q r s => 1/2*(qW A p q r s*g2 m p q r s) + (-1)*(qY 0 A p q r s*g2 m p q r s) + 2*(qY 1 A p s r q*g2 m p q r s) + qY 1 A p r s q*g2 m p q r s + (-1)*(qY 2 A p r s q*g2 m p q r s)) (by intros; unfold qR; ring)] at hD
  --> hD : 0 ≤ S4 fun p q r s => 1 / 2 * (qW A p q r s * g2 m p q r s) + -1 * (qY 0 A p q r s * g2 m p q r s) + 2 * (qY 1 A p s r q * g2 m p q r s) + qY 1 A p r s q * g2 m p q r s + -1 * (qY 2 A p r s q * g2 m p q r s)
  simp only [S4a, S4m] at hD hQ hT hS
  --> hD : 0 ≤ ((((1 / 2 * S4 fun p q r s => qW A p q r s * g2 m p q r s) + -1 * S4 fun p q r s => qY 0 A p q r s * g2 m p q r s) + 2 * S4 fun p q r s => qY 1 A p s r q * g2 m p q r s) + S4 fun p q r s => qY 1 A p r s q * g2 m p q r s) + -1 * S4 fun p q r s => qY 2 A p r s q * g2 m p q r s
  --> hQ : 0 ≤ ((((((S4 fun p q r s => qY 0 A p q r s * g2 m p q r s) + 4 * S4 fun p q r s => δ q s * (δ p r * qY 0 A p q r s)) + -2 * S4 fun p q r s => δ p s * (δ q r * qY 0 A p q r s)) + -2 * S4 fun p q r s => δ q s * (qY 0 A p q r s * g1 m p r)) + -2 * S4 fun p q r s => δ p r * (qY 0 A p q r s * g1 m q s)) + S4 fun p q r s => δ p s * (qY 0 A p q r s * g1 m q r)) + S4 fun p q r s => δ q r * (qY 0 A p q r s * g1 m p s)
  --> hT : 0 ≤ ((3 * S4 fun p q r s => δ q s * (qY 1 A p q r s * g1 m p r)) + -2 * S4 fun p q r s => qY 1 A p q r s * g2 m p s r q) + -1 * S4 fun p q r s => qY 1 A p q r s * g2 m p s q r
  --> hS : 0 ≤ ((S4 fun p q r s => δ q s * (qY 2 A p q r s * g1 m p r)) + S4 fun p q r s => qY 2 A p q r s * g2 m p s q r) + … + ∑ k ∈ range (qn 2 A), qc A k ^ 2
  simp only [c1, c2, c3, c4, c5, p1, p2] at hQ hT hS
  --> hT : 0 ≤ (3 * ∑ p ∈ range bn, ∑ r ∈ range bn, ∑ q ∈ range bn, qY 1 A p q r q * g1 m p r + -2 * S4 fun p q r s => qY 1 A p s r q * g2 m p q r s) + -1 * S4 fun p q r s => qY 1 A p r s q * g2 m p q r s
  --> hS : 0 ≤ (∑ p ∈ range bn, ∑ r ∈ range bn, ∑ q ∈ range bn, qY 2 A p q r q * g1 m p r + S4 fun p q r s => qY 2 A p r s q * g2 m p q r s) + … + ∑ k ∈ range (qn 2 A), qc A k ^ 2
  rw [sum_comm (f := fun p q => qY 0 A q p p q)] at hQ
  simp only [qM, qC, sub_mul, add_mul, sum_mul, mul_assoc, sum_add_distrib, sum_sub_distrib, ← mul_sum]
  linarith
end
variable {ψ : Config 40 → ℝ}
def R2 (ψ : Config 40 → ℝ) (a b A : ℕ) := S4 fun p q r s => qW A p q r s * spinRdm₂ 20 ψ a b (ob A p) (ob A q) (ob A r) (ob A s)
lemma tob (D : DD) (A p) : Trial (ob A p) := tlc D.tp _
lemma lift2 (D : DD) (h : Bz.Facts) (hP : Pauli 20 ψ) (hψ : Test ψ) (a b) : ∑ A ∈ range 5, R2 ψ a b A ≤
    ∑ i with spin 20 i = a, ∑ j with spin 20 j = b ∧ j ≠ i, ∫ x, wrem ‖x i-x j‖ * ψ x^2 := by
  have k : ∀ F : ℕ × ℕ × ℕ → ℕ × ℕ × ℕ → ℝ, ∑ i ∈ range 5 ×ˢ range bn ×ˢ range bn, ∑ j ∈ range 5 ×ˢ range bn ×ˢ range bn,
      (if i.1 = j.1 then qW i.1 i.2.1 i.2.2 j.2.1 j.2.2 else 0) * F i j = ∑ A ∈ range 5, S4 fun p q r s => qW A p q r s * F (A,p,q) (A,r,s) := fun F => by
    --> F : ℕ × ℕ × ℕ → ℕ × ℕ × ℕ → ℝ
    --> ⊢ ∑ i ∈ range 5 ×ˢ range bn ×ˢ range bn, ∑ j ∈ range 5 ×ˢ range bn ×ˢ range bn, (if i.1 = j.1 then qW i.1 i.2.1 i.2.2 j.2.1 j.2.2 else 0) * F i j = ∑ A ∈ range 5, S4 fun p q r s => qW A p q r s * F (A, p, q) (A, r, s)
    simp only [sum_product]; /-> ⊢ ∑ x ∈ range 5, ∑ x_1 ∈ range bn, ∑ x_2 ∈ range bn, ∑ x_3 ∈ range 5, ∑ x_4 ∈ range bn, ∑ x_5 ∈ range bn, (if x = x_3 then qW x x_1 x_2 x_4 x_5 else 0) * F (x, x_1, x_2) (x_3, x_4, x_5) = … -/ exact sc fun A hA => sc fun _ _ => sc fun _ _ => by simp [hA]
  have := lift_pairs (f := fun i : ℕ × ℕ × ℕ => ob i.1 i.2.1) (g := fun i => ob i.1 i.2.2) a b hP hψ w_wrem (fun _ _ => ⟨(tob D _ _).rapid, (tob D _ _).rapid⟩)
    fun u hu _ => (k _).trans_le (le_of_eq_of_le (sc fun A _ => ?_) (bazley D h hu))
  --> this : ∑ a_1 ∈ range 5 ×ˢ range bn ×ˢ range bn, ∑ b_1 ∈ range 5 ×ˢ range bn ×ˢ range bn, (if a_1.1 = b_1.1 then qW a_1.1 a_1.2.1 a_1.2.2 b_1.2.1 b_1.2.2 else 0) * spinRdm₂ 20 ψ a b (ob a_1.1 a_1.2.1) (ob a_1.1 a_1.2.2) (ob b_1.1 b_1.2.1) (ob b_1.1 b_1.2.2) ≤ ∑ i with spin 20 i = a, ∑ j with spin 20 j = b ∧ j ≠ i, ∫ (x : Config 40), wrem ‖![x i, x j] 0 - ![x i, x j] 1‖ * ψ x ^ 2
  · rw [k] at this; /-> this : (∑ A ∈ range 5, S4 fun p q r s => qW A p q r s * spinRdm₂ 20 ψ a b (ob (A, p, q).1 (A, p, q).2.1) (ob (A, p, q).1 (A, p, q).2.2) (ob (A, r, s).1 (A, r, s).2.1) (ob (A, r, s).1 (A, r, s).2.2)) ≤ … -/ exact this
  --> u : (Fin 2 → Space) → ℝ;  hu : Test u;  x✝¹ : a = b → Pauli 2 u;  A : ℕ;  x✝ : A < 5
  --> ⊢ (S4 fun p q r s => qW A p q r s * ((∫ (y : Fin 2 → Space), ob (A, p, q).1 (A, p, q).2.1 (y 0) * ob (A, p, q).1 (A, p, q).2.2 (y 1) * u y) * ∫ (y : Fin 2 → Space), ob (A, r, s).1 (A, r, s).2.1 (y 0) * ob (A, r, s).1 (A, r, s).2.2 (y 1) * u y)) = ∑ k ∈ range mm, (∑ p ∈ range bm, ∑ q ∈ range bm, zX A p q k * JJ u A p q) ^ 2
  simp only [S4, qW_eq, qW0, ite_and, ite_mul, zero_mul, sum_ite_irrel, sum_const_zero, sum_lt D.mn]
  --> ⊢ ∑ i ∈ range bm, ∑ i_1 ∈ range bm, ∑ i_2 ∈ range bm, ∑ i_3 ∈ range bm, (∑ k ∈ range mm, zX A i i_1 k * zX A i_2 i_3 k) * ((∫ (y : Fin 2 → Space), ob A i (y 0) * ob A i_1 (y 1) * u y) * ∫ (y : Fin 2 → Space), ob A i_2 (y 0) * ob A i_3 (y 1) * u y) = …
  simp only [sq, sum_mul]; simp only [mul_sum]; symm
  --> ⊢ ∑ x ∈ range mm, ∑ x_1 ∈ range bm, ∑ x_2 ∈ range bm, ∑ x_3 ∈ range bm, ∑ i ∈ range bm, zX A x_1 x_2 x * JJ u A x_1 x_2 * (zX A x_3 i x * JJ u A x_3 i) = ∑ x ∈ range bm, ∑ x_1 ∈ range bm, ∑ x_2 ∈ range bm, ∑ x_3 ∈ range bm, ∑ i ∈ range mm, zX A x x_1 i * zX A x_2 x_3 i * ((∫ (y : Fin 2 → Space), ob A x (y 0) * ob A x_1 (y 1) * u y) * ∫ (y : Fin 2 → Space), ob A x_2 (y 0) * ob A x_3 (y 1) * u y)
  iterate 4 (rw [sum_comm]; refine sc fun _ _ => ?_)
  --> x✝⁶ : x✝⁷ < bm;  x✝⁴ : x✝⁵ < bm;  x✝² : x✝³ < bm;  x✝ : x✝¹ < bm
  --> ⊢ ∑ x ∈ range mm, zX A x✝⁷ x✝⁵ x * JJ u A x✝⁷ x✝⁵ * (zX A x✝³ x✝¹ x * JJ u A x✝³ x✝¹) = ∑ i ∈ range mm, zX A x✝⁷ x✝⁵ i * zX A x✝³ x✝¹ i * ((∫ (y : Fin 2 → Space), ob A x✝⁷ (y 0) * ob A x✝⁵ (y 1) * u y) * ∫ (y : Fin 2 → Space), ob A x✝³ (y 0) * ob A x✝¹ (y 1) * u y)
  exact sc fun _ _ => by unfold JJ; /-> x✝⁸ : x✝⁹ < bm;  x✝ : x✝¹ < mm  ⊢ (zX A x✝⁹ x✝⁷ x✝¹ * ∫ (y : Config 2), ob A x✝⁹ (y 0) * ob A x✝⁷ (y 1) * u y) * (zX A x✝⁵ x✝³ x✝¹ * ∫ (y : Config 2), ob A x✝⁵ (y 0) * ob A x✝³ (y 1) * u y) = zX A x✝⁹ x✝⁷ x✝¹ * zX A x✝⁵ x✝³ x✝¹ * ((∫ (y : Fin 2 → Space), ob A x✝⁹ (y 0) * ob A x✝⁷ (y 1) * u y) * ∫ (y : Fin 2 → Space), ob A x✝⁵ (y 0) * ob A x✝³ (y 1) * u y) -/ ring
lemma ff_blk (D : DD) {j} (hj : j < 5*bn) : ff j = lc bn (evec (j/bn) (j%bn)) (ob (j/bn)) := by
  rw [ff, if_pos (by unfold nE; omega)]; ext x; simp only [lc, fE, if_pos hj]; /-> x : Space  ⊢ ∑ x_1 ∈ range nP, (∑ p ∈ range bn, evec (j / bn) (j % bn) p * orb (j / bn) p x_1) * pb x_1 x = ∑ i ∈ range bn, evec (j / bn) (j % bn) i * ob (j / bn) i x -/ exact vm_sum ..
lemma block (D : DD) (h : Fe.Facts) (hP : Pauli 20 ψ) (hψ : Test ψ) (n1 : ∫ x, ψ x^2 = 1) {A} (hA : A < 5) :
    cKin * ∑ a ∈ range 2, ∑ j ∈ range bn, eval1 A j * spinRdm₁ 20 ψ a (lc bn (evec A j) (ob A)) (lc bn (evec A j) (ob A)) - qC A ≤ 1/2 * ∑ a ∈ range 2, ∑ b ∈ range 2, R2 ψ a b A := by
  have R := fun p => (tob D A p).rapid
  --> R : ∀ (p : ℕ), Rapid (ob A p)
  obtain ⟨m, m1, m2⟩ := exists_spinOrbitals (n := 2*bn) (· % 2) (f := fun p => ob A (p/2)) (by simp) hP hψ.rapid n1 (fun _ _ => R _)
    (psd_congr (h.2.2.1 A hA) fun p _ q _ => by push_cast; /-> p : ℕ;  x✝¹ : p < 2 * bn;  q : ℕ;  x✝ : q < 2 * bn  ⊢ (if p = q then 1 else 0) - (if p % 2 = q % 2 then 1 else 0) * ∑ k ∈ range nP, orb A (q / 2) k * qO A (p / 2) k = δ p q - δ (p % 2) (q % 2) * ∫ (y : Space), ob A (p / 2) y * ob A (q / 2) y -/ exact congrArg (_ - _ * ·) (D.S2 _ _).symm)
  --> m : SpinOrbitals (fun x => x % 2) (spinCount 40 20)
  --> m1 : ∀ p < 2 * bn, ∀ q < 2 * bn, p % 2 = q % 2 → m.γ p q = spinRdm₁ 20 ψ (p % 2) (ob A (p / 2)) (ob A (q / 2))
  --> m2 : ∀ p < 2 * bn, ∀ q < 2 * bn, ∀ r < 2 * bn, ∀ s < 2 * bn, p % 2 = r % 2 → q % 2 = s % 2 → m.Γ p q r s = spinRdm₂ 20 ψ (p % 2) (q % 2) (ob A (p / 2)) (ob A (q / 2)) (ob A (r / 2)) (ob A (s / 2))
  have l : ∀ {p a}, p < bn → a < 2 → md p a < 2*bn := by intros; unfold md; /-> a✝¹ : p✝ < bn;  a✝ : a✝² < 2  ⊢ 2 * p✝ + a✝² < 2 * bn -/ omega
  have d : ∀ {a}, a < 2 → ∀ p, md p a / 2 = p ∧ md p a % 2 = a := by intros; unfold md; /-> a✝ : a✝¹ < 2  ⊢ (2 * p✝ + a✝¹) / 2 = p✝ ∧ (2 * p✝ + a✝¹) % 2 = a✝¹ -/ omega
  refine le_trans (sub_le_sub_right ?_ _) ((sos m h hA).trans_eq (congrArg _ ?_))
  --> ⊢ … ≤ ∑ p ∈ range bn, ∑ r ∈ range bn, qM A p r * g1 m p r
  · simp only [g1, mul_sum]; rw [sc fun p _ => sum_comm, sum_comm (s := range bn)]; refine sle fun a ha => ?_
    --> a : ℕ;  ha : a < 2
    --> ⊢ ∑ i ∈ range bn, cKin * (eval1 A i * spinRdm₁ 20 ψ a (lc bn (evec A i) (ob A)) (lc bn (evec A i) (ob A))) ≤ ∑ x ∈ range bn, ∑ x_1 ∈ range bn, qM A x x_1 * m.γ (md x a) (md x_1 a)
    have := Fock.sum_inner_nonneg (h.2.1 A hA) fun p => m.a (md p a) m.Ψ
    --> this : 0 ≤ ∑ i ∈ range bn, ∑ j ∈ range bn, (qM A i j - cKin * ∑ j_1 ∈ range bn, eval1 A j_1 * (evec A j_1 i * evec A j_1 j)) * inner ℝ ((m.a (md i a)) m.Ψ) ((m.a (md j a)) m.Ψ)
    simp only [sub_mul, sum_sub_distrib, sub_nonneg] at this
    --> this : ∑ x ∈ range bn, ∑ x_1 ∈ range bn, (cKin * ∑ j ∈ range bn, eval1 A j * (evec A j x * evec A j x_1)) * inner ℝ ((m.a (md x a)) m.Ψ) ((m.a (md x_1 a)) m.Ψ) ≤ ∑ x ∈ range bn, ∑ x_1 ∈ range bn, qM A x x_1 * inner ℝ ((m.a (md x a)) m.Ψ) ((m.a (md x_1 a)) m.Ψ)
    refine le_of_eq_of_le ?_ this
    --> ⊢ … = ∑ x ∈ range bn, ∑ x_1 ∈ range bn, (cKin * ∑ j ∈ range bn, eval1 A j * (evec A j x * evec A j x_1)) * inner ℝ ((m.a (md x a)) m.Ψ) ((m.a (md x_1 a)) m.Ψ)
    have e : ∀ c, spinRdm₁ 20 ψ a (lc bn c (ob A)) (lc bn c (ob A)) = ∑ p ∈ range bn, ∑ r ∈ range bn, c p * m.γ (md p a) (md r a) * c r := fun c => by
      --> c : ℕ → ℝ
      --> ⊢ spinRdm₁ 20 ψ a (lc bn c (ob A)) (lc bn c (ob A)) = ∑ p ∈ range bn, ∑ r ∈ range bn, c p * m.γ (md p a) (md r a) * c r
      have t := (tlc (n := bn) (fun p _ => tob D A p) c).rapid
      --> t : Rapid (lc bn c (ob A))
      rw [← Fock.inner_destroy₁ a hP hψ.rapid t t]; unfold lc
      --> ⊢ inner ℝ ((Fock.destroy a fun x => ∑ i ∈ range bn, c i * ob A i x) (Fock.embed 20 ψ)) ((Fock.destroy a fun x => ∑ i ∈ range bn, c i * ob A i x) (Fock.embed 20 ψ)) = …
      rw [Fock.destroy_sum _ _ fun _ _ => R _, Fock.inner_sum_sum]; refine sc fun p hp => sc fun r hr => ?_
      --> p : ℕ;  hp : p < bn;  r : ℕ;  hr : r < bn
      --> ⊢ c p * inner ℝ ((Fock.destroy a (ob A p)) (Fock.embed 20 ψ)) ((Fock.destroy a (ob A r)) (Fock.embed 20 ψ)) * c r = c p * m.γ (md p a) (md r a) * c r
      rw [Fock.inner_destroy₁ a hP hψ.rapid (R _) (R _), m1 _ (l hp ha) _ (l hr ha)] <;> simp only [d ha]
    simp only [e, mul_sum, sum_mul]
    --> ⊢ ∑ x ∈ range bn, ∑ x_1 ∈ range bn, ∑ i ∈ range bn, cKin * (eval1 A x * (evec A x x_1 * m.γ (md x_1 a) (md i a) * evec A x i)) = ∑ x ∈ range bn, ∑ x_1 ∈ range bn, ∑ i ∈ range bn, cKin * (eval1 A i * (evec A i x * evec A i x_1)) * …
    iterate 2 (rw [sum_comm]; refine sc fun _ _ => ?_)
    --> x✝² : x✝³ < bn;  x✝ : x✝¹ < bn
    --> ⊢ ∑ x ∈ range bn, cKin * (eval1 A x * (evec A x x✝³ * m.γ (md x✝³ a) (md x✝¹ a) * evec A x x✝¹)) = ∑ i ∈ range bn, cKin * (eval1 A i * (evec A i x✝³ * evec A i x✝¹)) * inner ℝ ((m.a (md x✝³ a)) m.Ψ) ((m.a (md x✝¹ a)) m.Ψ)
    exact sc fun _ _ => by unfold γ; /-> x✝⁴ : x✝⁵ < bn  ⊢ cKin * (eval1 A x✝¹ * (evec A x✝¹ x✝⁵ * inner ℝ ((m.a (md x✝⁵ a)) m.Ψ) ((m.a (md x✝³ a)) m.Ψ) * evec A x✝¹ x✝³)) = cKin * (eval1 A x✝¹ * (evec A x✝¹ x✝⁵ * evec A x✝¹ x✝³)) * inner ℝ ((m.a (md x✝⁵ a)) m.Ψ) ((m.a (md x✝³ a)) m.Ψ) -/ ring
  --> ⊢ (S4 fun p q r s => qW A p q r s * g2 m p q r s) = ∑ a ∈ range 2, ∑ b ∈ range 2, R2 ψ a b A
  · trans ∑ a ∈ range 2, ∑ b ∈ range 2, S4 fun p q r s => qW A p q r s * m.Γ (md p a) (md q b) (md r a) (md s b)
    --> ⊢ … = ∑ a ∈ range 2, ∑ b ∈ range 2, S4 fun p q r s => qW A p q r s * m.Γ (md p a) (md q b) (md r a) (md s b)
    · simp only [g2, sum_range_succ, sum_range_zero, zero_add, mul_add, S4a]
    --> ⊢ (∑ a ∈ range 2, ∑ b ∈ range 2, S4 fun p q r s => qW A p q r s * m.Γ (md p a) (md q b) (md r a) (md s b)) = …
    refine sc fun a ha => sc fun b hb => S4c fun p hp q hq r hr s hs => ?_
    --> a : ℕ;  ha : a < 2;  b : ℕ;  hb : b < 2;  p : ℕ;  hp : p < bn;  q : ℕ;  hq : q < bn;  r : ℕ
    --> hr : r < bn;  s : ℕ;  hs : s < bn
    --> ⊢ … = qW A p q r s * spinRdm₂ 20 ψ a b (ob A p) (ob A q) (ob A r) (ob A s)
    rw [m2 _ (l hp ha) _ (l hq hb) _ (l hr ha) _ (l hs hb)] <;> simp only [d ha, d hb]
lemma twobody (D : DD) (hb : Bz.Facts) (h : Fe.Facts) (hP : Pauli 20 ψ) (hψ : Test ψ) (n1 : ∫ x, ψ x^2 = 1) :
    cKin * ∑ a ∈ range 2, ∑ j ∈ range (5*bn), fM j * spinRdm₁ 20 ψ a (ff j) (ff j) - ∑ A ∈ range 5, qC A ≤ ∑ i, ∑ j ∈ Iio i, ∫ x, wrem ‖x i-x j‖ * ψ x^2 := by
  have a := sle fun A hA => block D h hP hψ n1 (A := A) hA
  --> a : ∑ i ∈ range 5, (cKin * ∑ a ∈ range 2, ∑ j ∈ range bn, eval1 i j * spinRdm₁ 20 ψ a (lc bn (evec i j) (ob i)) (lc bn (evec i j) (ob i)) - qC i) ≤ ∑ i ∈ range 5, 1 / 2 * ∑ a ∈ range 2, ∑ b ∈ range 2, R2 ψ a b i
  have b := sle (n := 2) fun a _ => sle (n := 2) fun b _ => lift2 D hb hP hψ a b
  --> b : ∑ i ∈ range 2, ∑ i_1 ∈ range 2, ∑ A ∈ range 5, R2 ψ i i_1 A ≤ ∑ i ∈ range 2, ∑ i_1 ∈ range 2, ∑ i with spin 20 i = i, ∑ j with spin 20 j = i_1 ∧ j ≠ i, ∫ (x : Config 40), wrem ‖x i - x j‖ * ψ x ^ 2
  rw [← sum_pairs_by_spin] at b
  --> b : … ≤ ∑ i, ∑ j < i, ((∫ (x : Config 40), wrem ‖x i - x j‖ * ψ x ^ 2) + ∫ (x : Config 40), wrem ‖x j - x i‖ * ψ x ^ 2)
  have e : ∀ i j : Fin 40, (∫ x, wrem ‖x i-x j‖ * ψ x^2) + (∫ x, wrem ‖x j-x i‖ * ψ x^2) = 2 * ∫ x, wrem ‖x i-x j‖ * ψ x^2 := fun i j => by
    --> i j : Fin 40
    --> ⊢ (∫ (x : Config 40), wrem ‖x i - x j‖ * ψ x ^ 2) + ∫ (x : Config 40), wrem ‖x j - x i‖ * ψ x ^ 2 = 2 * …
    rw [two_mul]; congr! 5; /-> x✝ : Config 40  ⊢ ‖x✝ j - x✝ i‖ = ‖x✝ i - x✝ j‖ -/ exact norm_sub_rev _ _
  have f : ∀ a, ∑ j ∈ range (5*bn), fM j * spinRdm₁ 20 ψ a (ff j) (ff j) = ∑ A ∈ range 5, ∑ j ∈ range bn, eval1 A j * spinRdm₁ 20 ψ a (lc bn (evec A j) (ob A)) (lc bn (evec A j) (ob A)) := fun a => by
    --> a : ℕ
    --> ⊢ … = ∑ A ∈ range 5, ∑ j ∈ range bn, eval1 A j * spinRdm₁ 20 ψ a (lc bn (evec A j) (ob A)) (lc bn (evec A j) (ob A))
    rw [← sum_range_div_mod]; /-> ⊢ … = ∑ p ∈ range (5 * bn), eval1 (p / bn) (p % bn) * spinRdm₁ 20 ψ a (lc bn (evec (p / bn) (p % bn)) (ob (p / bn))) (lc bn (evec (p / bn) (p % bn)) (ob (p / bn))) -/ exact sc fun j hj => by rw [ff_blk D hj, fM, if_pos hj]
  have s2 : ∀ f : ℕ → ℝ, ∑ a ∈ range 2, f a = f 0 + f 1 := fun f => by simp [sum_range_succ]
  simp only [e] at b
  --> b : … ≤ ∑ x, ∑ x_1 < x, 2 * ∫ (x_2 : Config 40), wrem ‖x_2 x - x_2 x_1‖ * ψ x_2 ^ 2
  simp only [f, s2, sum_sub_distrib, sum_add_distrib, ← mul_sum] at a b ⊢; linarith
end Z
end
end

-- Module Cv
def Cv.Facts : Prop :=
  (∀ «b» : ℕ, «b» < Numerics.«nC» → ((0 : ℝ) ≤ (Numerics.«gp» «b»))) ∧
  (((0 : ℕ) < Numerics.«nI») ∧ (∀ «k» : ℕ, «k» < (3 : ℕ) → (∀ «s» : ℕ, «s» < (2 : ℕ) → ((Numerics.«iInf» «k» (0 : ℕ) «s») = (1 : ℕ))))) ∧
  (∀ «k» : ℕ, «k» < (3 : ℕ) → (∀ «n» : ℕ, «n» < Numerics.«nI» → … (the rest restates the numerics in Lean)
section
noncomputable section
namespace Z
open QM Real Finset Numerics
def Mem (k n : ℕ) (x : ℝ) := n < nI ∧ (iInf k n 0 = 0 → iEnd k n 0 ≤ x) ∧ (iInf k n 1 = 0 → x ≤ iEnd k n 1)
lemma child (h : Cv.Facts) {k n x} (hk : k < 3) (m : Mem k n x) : ∃ s < 2, Mem k (iCh k n s) x := by
  obtain ⟨a, b⟩ := h.2.2.1 k hk n m.1
  --> a : iEnd k (iCh k n 1) 0 ≤ iEnd k (iCh k n 0) 1
  --> b : ∀ s < 2, iCh k n s < nI ∧ Numerics.iInf k (iCh k n s) s = Numerics.iInf k n s ∧ iEnd k (iCh k n s) s = iEnd k n s
  obtain ⟨b0,b1,b2⟩ := b 0 (by simp); obtain ⟨c0,c1,c2⟩ := b 1 (by simp)
  --> b0 : iCh k n 0 < nI;  b1 : Numerics.iInf k (iCh k n 0) 0 = Numerics.iInf k n 0
  --> b2 : iEnd k (iCh k n 0) 0 = iEnd k n 0;  c0 : iCh k n 1 < nI
  --> c1 : Numerics.iInf k (iCh k n 1) 1 = Numerics.iInf k n 1;  c2 : iEnd k (iCh k n 1) 1 = iEnd k n 1
  rcases le_total x (iEnd k (iCh k n 0) 1) with e | e
  --> e : x ≤ iEnd k (iCh k n 0) 1
  · exact ⟨0, by simp, b0, by rw [b1,b2]; exact m.2.1, fun _ => e⟩
  --> e : iEnd k (iCh k n 0) 1 ≤ x
  · exact ⟨1, by simp, c0, fun _ => a.trans e, by rw [c1,c2]; /-> ⊢ Numerics.iInf k n 1 = 0 → x ≤ iEnd k n 1 -/ exact m.2.2⟩
lemma path (h : Cv.Facts) {k} (hk : k < 3) (x d) : ∃ i < 2^d, Mem k (iPath k d i) x := by
  induction d with
  --> ⊢ ∃ i < 2 ^ 0, Mem k (iPath k 0 i) x
  | zero => exact ⟨0, by simp, by rw [iPath]; /-> ⊢ Mem k (if 0 = 0 then 0 else iCh k (iPath k (0 - 1) (0 / 2)) (0 % 2)) x -/ simp [Mem, h.2.1.1, h.2.1.2 k hk]⟩
  | succ d ih =>
    --> ih : ∃ i < 2 ^ d, Mem k (iPath k d i) x  ⊢ ∃ i < 2 ^ (d + 1), Mem k (iPath k (d + 1) i) x
    obtain ⟨i, hi, m⟩ := ih
    --> i : ℕ;  hi : i < 2 ^ d;  m : Mem k (iPath k d i) x
    obtain ⟨s, hs, m⟩ := child h hk m
    --> s : ℕ;  hs : s < 2;  m : Mem k (iCh k (iPath k d i) s) x
    refine ⟨2*i+s, by omega, ?_⟩
    --> ⊢ Mem k (iPath k (d + 1) (2 * i + s)) x
    rw [iPath, show (2*i+s)/2 = i by omega, show (2*i+s)%2 = s by omega]; /-> ⊢ Mem k (if d + 1 = 0 then 0 else iCh k (iPath k (d + 1 - 1) i) s) x -/ simpa using m
lemma iF_up {t k n b x} (m : Mem k n x) (s : 0 < gs b) (c : 0 ≤ cvC t b) : exp (-(x - gx b k)^2 / gs b) ≤ iF t k n b := by
  rw [iF, if_pos c, ← sq_abs]; gcongr
  --> ⊢ 0 ≤ iNear k n b
  · exact le_max_left _ _
  --> ⊢ iNear k n b ≤ |x - gx b k|
  · have := le_abs_self (x - gx b k); have := neg_le_abs (x - gx b k)
    --> this✝ : x - gx b k ≤ |x - gx b k|;  this : -(x - gx b k) ≤ |x - gx b k|
    refine max_le (abs_nonneg _) (max_le ?_ ?_) <;> split_ifs with e <;> first | positivity | linarith [m.2.1 e] | linarith [m.2.2 e]
lemma iF_nn (t k n b) : 0 ≤ iF t k n b := by unfold iF; /-> ⊢ 0 ≤ if 0 ≤ cvC t b then rexp (-iNear k n b ^ 2 / gs b) else if Numerics.iInf k n 0 = 0 ∧ Numerics.iInf k n 1 = 0 then rexp (-max ((iEnd k n 0 - gx b k) ^ 2) ((iEnd k n 1 - gx b k) ^ 2) / gs b) else 0 -/ positivity
lemma iF_lo {t k n b x} (m : Mem k n x) (s : 0 < gs b) (c : ¬ 0 ≤ cvC t b) : iF t k n b ≤ exp (-(x - gx b k)^2 / gs b) := by
  rw [iF, if_neg c]; split_ifs with e
  --> e : Numerics.iInf k n 0 = 0 ∧ Numerics.iInf k n 1 = 0
  --> ⊢ rexp (-max ((iEnd k n 0 - gx b k) ^ 2) ((iEnd k n 1 - gx b k) ^ 2) / gs b) ≤ rexp (-(x - gx b k) ^ 2 / gs b)
  · have := m.2.1 e.1; have := m.2.2 e.2
    --> this✝ : iEnd k n 0 ≤ x;  this : x ≤ iEnd k n 1
    gcongr; rcases le_total x (gx b k) with f | f
    --> f : x ≤ gx b k  ⊢ (x - gx b k) ^ 2 ≤ max ((iEnd k n 0 - gx b k) ^ 2) ((iEnd k n 1 - gx b k) ^ 2)
    · exact le_max_of_le_left (by nlinarith)
    --> f : gx b k ≤ x  ⊢ (x - gx b k) ^ 2 ≤ max ((iEnd k n 0 - gx b k) ^ 2) ((iEnd k n 1 - gx b k) ^ 2)
    · exact le_max_of_le_right (by nlinarith)
  --> e : ¬(Numerics.iInf k n 0 = 0 ∧ Numerics.iInf k n 1 = 0)  ⊢ 0 ≤ rexp (-(x - gx b k) ^ 2 / gs b)
  · positivity
lemma grp (D : DD) (h : Cv.Facts) (t i j k x) (H : ∀ p < nC, cvC t p * gb p x ≤ if t = 1 ∧ nV ≤ p ∧ 12 < iK 0 i p + iK 1 j p + iK 2 k p then 0 else iA t i p * iF t 1 j p * iF t 2 k p) (z : ℕ → ℕ) :
    lc nC (cvC t) gb x ≤ ∑ c ∈ range (nC/32+1), if t = 1 ∧ nV ≤ 32*c ∧ 0 = z c then 0 else ∑ e ∈ range 32, iT t i j k (32*c+e) := by
  have := sum_range_div_mod (nC/32+1) 32 fun c e => if 32*c+e < nC then cvC t (32*c+e) * gb (32*c+e) x else 0
  --> this : (∑ p ∈ range ((nC / 32 + 1) * 32), if 32 * (p / 32) + p % 32 < nC then cvC t (32 * (p / 32) + p % 32) * gb (32 * (p / 32) + p % 32) x else 0) = ∑ i ∈ range (nC / 32 + 1), ∑ j ∈ range 32, if 32 * i + j < nC then cvC t (32 * i + j) * gb (32 * i + j) x else 0
  simp only [Nat.div_add_mod] at this
  --> this : (∑ x_1 ∈ range ((nC / 32 + 1) * 32), if x_1 < nC then cvC t x_1 * gb x_1 x else 0) = …
  rw [lc, ← sum_lt (show nC ≤ (nC/32+1)*32 by omega), this]; refine sle fun c _ => ?_
  --> c : ℕ;  x✝ : c < nC / 32 + 1
  --> ⊢ (∑ j ∈ range 32, if 32 * c + j < nC then cvC t (32 * c + j) * gb (32 * c + j) x else 0) ≤ …
  split_ifs with sk
  --> sk : t = 1 ∧ nV ≤ 32 * c ∧ 0 = z c
  --> ⊢ (∑ j ∈ range 32, if 32 * c + j < nC then cvC t (32 * c + j) * gb (32 * c + j) x else 0) ≤ 0
  · refine sum_nonpos fun e _ => ?_
    --> e : ℕ;  x✝ : e ∈ range 32
    --> ⊢ (if 32 * c + e < nC then cvC t (32 * c + e) * gb (32 * c + e) x else 0) ≤ 0
    split_ifs with hp
    --> hp : 32 * c + e < nC  ⊢ cvC t (32 * c + e) * gb (32 * c + e) x ≤ 0
    · exact mul_nonpos_of_nonpos_of_nonneg (by simpa [cvC, sk.1, show ¬ 32*c+e < nV by omega] using h.1 _ hp) (G_nn ..)
    --> hp : ¬32 * c + e < nC  ⊢ 0 ≤ 0
    · rfl
  --> sk : ¬(t = 1 ∧ nV ≤ 32 * c ∧ 0 = z c)
  --> ⊢ (∑ j ∈ range 32, if 32 * c + j < nC then cvC t (32 * c + j) * gb (32 * c + j) x else 0) ≤ ∑ e ∈ range 32, iT t i j k (32 * c + e)
  · refine sle fun e _ => ?_
    --> e : ℕ;  x✝ : e < 32
    --> ⊢ (if 32 * c + e < nC then cvC t (32 * c + e) * gb (32 * c + e) x else 0) ≤ iT t i j k (32 * c + e)
    rw [iT]; by_cases hp : 32*c+e < nC
    --> hp : 32 * c + e < nC
    --> ⊢ … ≤ if 32 * c + e < nC then if t = 1 ∧ nV ≤ 32 * c + e ∧ 12 < iK 0 i (32 * c + e) + iK 1 j (32 * c + e) + iK 2 k (32 * c + e) then 0 else iA t i (32 * c + e) * iF t 1 j (32 * c + e) * iF t 2 k (32 * c + e) else 0
    · rw [if_pos hp, if_pos hp]; /-> ⊢ cvC t (32 * c + e) * gb (32 * c + e) x ≤ if t = 1 ∧ nV ≤ 32 * c + e ∧ 12 < iK 0 i (32 * c + e) + iK 1 j (32 * c + e) + iK 2 k (32 * c + e) then 0 else iA t i (32 * c + e) * iF t 1 j (32 * c + e) * iF t 2 k (32 * c + e) -/ exact H _ hp
    --> hp : ¬32 * c + e < nC
    --> ⊢ … ≤ if 32 * c + e < nC then if t = 1 ∧ nV ≤ 32 * c + e ∧ 12 < iK 0 i (32 * c + e) + iK 1 j (32 * c + e) + iK 2 k (32 * c + e) then 0 else iA t i (32 * c + e) * iF t 1 j (32 * c + e) * iF t 2 k (32 * c + e) else 0
    · rw [if_neg hp, if_neg hp]
lemma cover (D : DD) (h : Cv.Facts) {t} (ht : t < 2) (x) : lc nC (cvC t) gb x ≤ cvB t := by
  have key : ∀ d i j k, Mem 0 i (x 0) → Mem 1 j (x 1) → Mem 2 k (x 2) → iBad t d i j k = 0 → lc nC (cvC t) gb x ≤ cvB t := by
    intro d; induction d with
    --> ⊢ ∀ (i j k : ℕ), Mem 0 i (x.ofLp 0) → Mem 1 j (x.ofLp 1) → Mem 2 k (x.ofLp 2) → iBad t 0 i j k = 0 → lc nC (cvC t) gb x ≤ cvB t
    | zero => intro i j k _ _ _ e; rw [iBad] at e; simp at e
    | succ d ih =>
      --> d : ℕ
      --> ih : ∀ (i j k : ℕ), Mem 0 i (x.ofLp 0) → Mem 1 j (x.ofLp 1) → Mem 2 k (x.ofLp 2) → iBad t d i j k = 0 → lc nC (cvC t) gb x ≤ cvB t
      --> ⊢ ∀ (i j k : ℕ), Mem 0 i (x.ofLp 0) → Mem 1 j (x.ofLp 1) → Mem 2 k (x.ofLp 2) → iBad t (d + 1) i j k = 0 → lc nC (cvC t) gb x ≤ cvB t
      intro i j k a b c e
      --> i j k : ℕ;  a : Mem 0 i (x.ofLp 0);  b : Mem 1 j (x.ofLp 1);  c : Mem 2 k (x.ofLp 2)
      --> e : iBad t (d + 1) i j k = 0
      rw [iBad, if_neg (by omega)] at e; split_ifs at e with f
      --> f : (∑ c ∈ range (nC / 32 + 1), if t = 1 ∧ nV ≤ 32 * c ∧ 0 = ∑ e ∈ range 32, if nC ≤ 32 * c + e ∨ 12 < iK 0 i (32 * c + e) + iK 1 j (32 * c + e) + iK 2 k (32 * c + e) then 0 else 1 then 0 else ∑ e ∈ range 32, iT t i j k (32 * c + e)) < cvB t
      --> e : 0 = 0
      · refine (grp D h t i j k x (fun p hp => ?_) _).trans f.le
        --> p : ℕ;  hp : p < nC
        --> ⊢ cvC t p * gb p x ≤ if t = 1 ∧ nV ≤ p ∧ 12 < iK 0 i p + iK 1 j p + iK 2 k p then 0 else iA t i p * iF t 1 j p * iF t 2 k p
        have s := D.s p (D.c p hp)
        --> s : 0 < gs p
        split_ifs with sk
        --> sk : t = 1 ∧ nV ≤ p ∧ 12 < iK 0 i p + iK 1 j p + iK 2 k p  ⊢ cvC t p * gb p x ≤ 0
        · exact mul_nonpos_of_nonpos_of_nonneg (by simpa [cvC, sk.1, not_lt.2 sk.2.1] using h.1 p hp) (G_nn ..)
        --> sk : ¬(t = 1 ∧ nV ≤ p ∧ 12 < iK 0 i p + iK 1 j p + iK 2 k p)
        --> ⊢ cvC t p * gb p x ≤ iA t i p * iF t 1 j p * iF t 2 k p
        have : cvC t p * gb p x = cvA t p * (exp (-(x 0 - gx p 0)^2/gs p) * exp (-(x 1 - gx p 1)^2/gs p) * exp (-(x 2 - gx p 2)^2/gs p)) := by
          simp only [← exp_add, gb, G, gN, cvA, nsq]; simp [pt]; /-> ⊢ cvC t p * (rexp ((-(x.ofLp 2 - gx p 2) ^ 2 + (-(x.ofLp 1 - gx p 1) ^ 2 + -(x.ofLp 0 - gx p 0) ^ 2)) / gs p) / √(π * gs p) ^ 3) = cvC t p / √(π * gs p) ^ 3 * rexp (-(x.ofLp 0 - gx p 0) ^ 2 / gs p + -(x.ofLp 1 - gx p 1) ^ 2 / gs p + -(x.ofLp 2 - gx p 2) ^ 2 / gs p) -/ ring_nf
        rw [this, iA, mul_assoc (cvA _ _), mul_assoc (cvA _ _)]
        --> ⊢ cvA t p * (rexp (-(x.ofLp 0 - gx p 0) ^ 2 / gs p) * rexp (-(x.ofLp 1 - gx p 1) ^ 2 / gs p) * rexp (-(x.ofLp 2 - gx p 2) ^ 2 / gs p)) ≤ cvA t p * (iF t 0 i p * iF t 1 j p * iF t 2 k p)
        have n := iF_nn t
        --> n : ∀ (k n b : ℕ), 0 ≤ iF t k n b
        by_cases g : 0 ≤ cvC t p
        --> g : 0 ≤ cvC t p
        · exact mul_le_mul_of_nonneg_left (mul_le_mul_of_nonneg (mul_le_mul_of_nonneg (iF_up a s g) (iF_up b s g) (by positivity) (n ..)) (iF_up c s g) (by positivity) (n ..)) (div_nonneg g (by positivity))
        --> g : ¬0 ≤ cvC t p
        · exact mul_le_mul_of_nonpos_left (mul_le_mul (mul_le_mul (iF_lo a s g) (iF_lo b s g) (n ..) (by positivity)) (iF_lo c s g) (n ..) (by positivity)) (div_nonpos_of_nonpos_of_nonneg (not_le.1 g).le (by positivity))
      --> f : ¬(∑ c ∈ range (nC / 32 + 1), if t = 1 ∧ nV ≤ 32 * c ∧ 0 = ∑ e ∈ range 32, if nC ≤ 32 * c + e ∨ 12 < iK 0 i (32 * c + e) + iK 1 j (32 * c + e) + iK 2 k (32 * c + e) then 0 else 1 then 0 else ∑ e ∈ range 32, iT t i j k (32 * c + e)) < cvB t
      --> e : ∑ x ∈ range 2, ∑ y ∈ range 2, ∑ z ∈ range 2, iBad t (d + 1 - 1) (iCh 0 i x) (iCh 1 j y) (iCh 2 k z) = 0
      · simp only [sum_eq_zero_iff, mem_range] at e
        --> e : ∀ i_1 < 2, ∀ i_2 < 2, ∀ i_3 < 2, iBad t (d + 1 - 1) (iCh 0 i i_1) (iCh 1 j i_2) (iCh 2 k i_3) = 0
        obtain ⟨u, hu, a⟩ := child h (by simp) a; obtain ⟨v, hv, b⟩ := child h (by simp) b; obtain ⟨w, hw, c⟩ := child h (by simp) c
        --> u : ℕ;  hu : u < 2;  a : Mem 0 (iCh 0 i u) (x.ofLp 0);  v : ℕ;  hv : v < 2
        --> b : Mem 1 (iCh 1 j v) (x.ofLp 1);  w : ℕ;  hw : w < 2;  c : Mem 2 (iCh 2 k w) (x.ofLp 2)
        exact ih _ _ _ a b c (e u hu v hv w hw)
  obtain ⟨i, hi, a⟩ := path h (k := 0) (by simp) (x 0) 4
  --> i : ℕ;  hi : i < 2 ^ 4;  a : Mem 0 (iPath 0 4 i) (x.ofLp 0)
  obtain ⟨j, hj, b⟩ := path h (k := 1) (by simp) (x 1) 4
  --> j : ℕ;  hj : j < 2 ^ 4;  b : Mem 1 (iPath 1 4 j) (x.ofLp 1)
  obtain ⟨k, hk, c⟩ := path h (k := 2) (by simp) (x 2) 4
  --> k : ℕ;  hk : k < 2 ^ 4;  c : Mem 2 (iPath 2 4 k) (x.ofLp 2)
  have := h.2.2.2.1 t ht (16*j+k) (by omega) i hi
  --> this : iBad t 30 (iPath 0 4 i) (iPath 1 4 ((16 * j + k) / 16)) (iPath 2 4 ((16 * j + k) % 16)) = 0
  rw [show (16*j+k)/16 = j by omega, show (16*j+k)%16 = k by omega] at this
  --> this : iBad t 30 (iPath 0 4 i) (iPath 1 4 j) (iPath 2 4 k) = 0
  exact key _ _ _ _ a b c this
lemma poinc {s} (hs : 0 < s) (A) {r} (hr : Trial r) : ip (G s A) (fun x => r x^2) ≤ s * ip (G s A) (gradSq r) / 2 + ip (G s A) r^2 := by
  have := gaussian_poincare (a := 1/s) (by positivity) A 1 hr
  --> this : (2 * (1 / s) * ↑1 * ∫ (x : Space), rexp (-(1 / s) * ‖x - A‖ ^ 2) * r x ^ 2) - ∑ m ∈ shellsBelow 1, 2 * (1 / s) * (↑1 - ↑(m 0) - ↑(m 1) - ↑(m 2)) * (∫ (x : Space), oscillatorState (fun x => 1 / s) A m x * rexp (-(1 / s / 2) * ‖x - A‖ ^ 2) * r x) ^ 2 ≤ ∫ (x : Space), rexp (-(1 / s) * ‖x - A‖ ^ 2) * gradSq r x
  have e : ∀ x, oscillatorState (fun _ => 1/s) A ![0,0,0] x * exp (-(1/s/2) * ‖x-A‖^2) = √√(1/s/π)^3 * exp (-(1/s) * ‖x-A‖^2) := fun x => by
    --> x : Space
    --> ⊢ oscillatorState (fun x => 1 / s) A ![0, 0, 0] x * rexp (-(1 / s / 2) * ‖x - A‖ ^ 2) = √√(1 / s / π) ^ 3 * rexp (-(1 / s) * ‖x - A‖ ^ 2)
    rw [show exp (-(1/s) * ‖x-A‖^2) = exp (-(1/s/2) * (x 0-A 0)^2) * exp (-(1/s/2) * (x 1-A 1)^2) * exp (-(1/s/2) * (x 2-A 2)^2) * exp (-(1/s/2) * ‖x-A‖^2) by
      simp only [← exp_add, nsq, PiLp.sub_apply]; congr 1; /-> ⊢ -(1 / s) * ((x.ofLp 0 - A.ofLp 0) ^ 2 + (x.ofLp 1 - A.ofLp 1) ^ 2 + (x.ofLp 2 - A.ofLp 2) ^ 2) = -(1 / s / 2) * (x.ofLp 0 - A.ofLp 0) ^ 2 + -(1 / s / 2) * (x.ofLp 1 - A.ofLp 1) ^ 2 + -(1 / s / 2) * (x.ofLp 2 - A.ofLp 2) ^ 2 + -(1 / s / 2) * ((x.ofLp 0 - A.ofLp 0) ^ 2 + (x.ofLp 1 - A.ofLp 1) ^ 2 + (x.ofLp 2 - A.ofLp 2) ^ 2) -/ ring]
    --> ⊢ … = √√(1 / s / π) ^ 3 * (rexp (-(1 / s / 2) * (x.ofLp 0 - A.ofLp 0) ^ 2) * rexp (-(1 / s / 2) * (x.ofLp 1 - A.ofLp 1) ^ 2) * rexp (-(1 / s / 2) * (x.ofLp 2 - A.ofLp 2) ^ 2) * rexp (-(1 / s / 2) * ‖x - A‖ ^ 2))
    generalize 1/s = a
    --> a : ℝ
    --> ⊢ oscillatorState (fun x => a) A ![0, 0, 0] x * rexp (-(a / 2) * ‖x - A‖ ^ 2) = √√(a / π) ^ 3 * (rexp (-(a / 2) * (x.ofLp 0 - A.ofLp 0) ^ 2) * rexp (-(a / 2) * (x.ofLp 1 - A.ofLp 1) ^ 2) * rexp (-(a / 2) * (x.ofLp 2 - A.ofLp 2) ^ 2) * rexp (-(a / 2) * ‖x - A‖ ^ 2))
    simp [oscillatorState, oscillatorMode, Fin.prod_univ_three]; /-> ⊢ √√(a / π) * rexp (-(a / 2 * (x.ofLp 0 - A.ofLp 0) ^ 2)) * (√√(a / π) * rexp (-(a / 2 * (x.ofLp 1 - A.ofLp 1) ^ 2))) * (√√(a / π) * rexp (-(a / 2 * (x.ofLp 2 - A.ofLp 2) ^ 2))) * rexp (-(a / 2 * ‖x - A‖ ^ 2)) = √√(a / π) ^ 3 * (rexp (-(a / 2 * (x.ofLp 0 - A.ofLp 0) ^ 2)) * rexp (-(a / 2 * (x.ofLp 1 - A.ofLp 1) ^ 2)) * rexp (-(a / 2 * (x.ofLp 2 - A.ofLp 2) ^ 2)) * rexp (-(a / 2 * ‖x - A‖ ^ 2))) -/ ring
  --> e : ∀ (x : Space), oscillatorState (fun x => 1 / s) A ![0, 0, 0] x * rexp (-(1 / s / 2) * ‖x - A‖ ^ 2) = √√(1 / s / π) ^ 3 * rexp (-(1 / s) * ‖x - A‖ ^ 2)
  simp only [sum_shellsBelow, sum_range_one, Nat.sub_zero, e] at this
  --> this : … - 2 * (1 / s) * (↑1 - ↑(![0, 0, 0] 0) - ↑(![0, 0, 0] 1) - ↑(![0, 0, 0] 2)) * (∫ (x : Space), √√(1 / s / π) ^ 3 * rexp (-(1 / s) * ‖x - A‖ ^ 2) * r x) ^ 2 ≤ …
  simp only [mul_assoc, integral_const_mul, mul_pow, sq3 (sqrt_nonneg _), show √(1/s/π)^3 = (√(π*s)^3)⁻¹ by sqs] at this
  --> this : 2 * (1 / s * (↑1 * …)) - 2 * (1 / s * (… * ((√(π * s) ^ 3)⁻¹ * (∫ (a : Space), rexp (-(1 / s) * ‖a - A‖ ^ 2) * r a) ^ 2))) ≤ …
  simp only [ip, G_eq, mul_assoc, integral_const_mul]
  --> ⊢ (√(π * s) ^ 3)⁻¹ * ∫ (a : Space), rexp (-(1 / s) * ‖a - A‖ ^ 2) * r a ^ 2 ≤ s * ((√(π * s) ^ 3)⁻¹ * ∫ (a : Space), rexp (-(1 / s) * ‖a - A‖ ^ 2) * gradSq r a) / 2 + ((√(π * s) ^ 3)⁻¹ * ∫ (a : Space), rexp (-(1 / s) * ‖a - A‖ ^ 2) * r a) ^ 2
  have c : 0 < (√(π*s)^3)⁻¹ := by positivity
  generalize (√(π*s)^3)⁻¹ = k at *
  --> k : ℝ;  this : … - 2 * (1 / s * (… * (k * …))) ≤ …;  c : 0 < k
  --> ⊢ k * … ≤ s * (k * …) / 2 + (k * …) ^ 2
  generalize (∫ x, exp (-(1/s) * ‖x-A‖^2) * r x^2) = a at *
  --> a : ℝ;  this : 2 * (1 / s * (↑1 * a)) - … ≤ …
  --> ⊢ k * a ≤ s * (k * ∫ (a : Space), rexp (-(1 / s) * ‖a - A‖ ^ 2) * gradSq r a) / 2 + (k * ∫ (a : Space), rexp (-(1 / s) * ‖a - A‖ ^ 2) * r a) ^ 2
  generalize (∫ x, exp (-(1/s) * ‖x-A‖^2) * r x) = b at *
  --> b : ℝ;  this : 2 * (1 / s * (↑1 * a)) - 2 * (1 / s * (… * (k * b ^ 2))) ≤ …
  --> ⊢ k * a ≤ s * (k * ∫ (a : Space), rexp (-(1 / s) * ‖a - A‖ ^ 2) * gradSq r a) / 2 + (k * b) ^ 2
  generalize (∫ x, exp (-(1/s) * ‖x-A‖^2) * gradSq r x) = d at *
  --> d : ℝ
  --> this : 2 * (1 / s * (↑1 * a)) - 2 * (1 / s * ((↑1 - ↑(![0, 0, 0] 0) - ↑(![0, 0, 0] 1) - ↑(![0, 0, 0] 2)) * (k * b ^ 2))) ≤ d
  --> ⊢ k * a ≤ s * (k * d) / 2 + (k * b) ^ 2
  simp at this; field_simp at this ⊢; /-> this : 2 * a ≤ s * d + 2 * k * b ^ 2  ⊢ 2 * a ≤ s * d + 2 * k * b ^ 2 -/ nlinarith
lemma crude (D : DD) (h : Cv.Facts) {r} (hr : Trial r) :
    (1 - cvB 0) * (∫ x, gradSq r x) / 2 - cvB 1 * (∫ x, r x^2) ≤ form₁ VV r r + ∑ b ∈ range nC, gp b * ip (gb b) r^2 := by
  have tc := fun b hb => D.tg b (D.c b hb)
  --> tc : ∀ b < nC, Trial (gb b)
  have k : ∀ t < 2, ∀ w : Space → ℝ, Decays w → (∀ x, 0 ≤ w x) → ∑ b ∈ range nC, cvC t b * ip (gb b) w ≤ cvB t * ∫ x, w x := fun t ht w hw w0 => by
    --> t : ℕ;  ht : t < 2;  w : Space → ℝ;  hw : Decays w;  w0 : ∀ (x : Space), 0 ≤ w x
    --> ⊢ ∑ b ∈ range nC, cvC t b * ip (gb b) w ≤ cvB t * ∫ (x : Space), w x
    have := tlc tc (cvC t)
    --> this : Trial (lc nC (cvC t) gb)
    rw [← ip_lc tc hw.weight, ← integral_const_mul]
    --> ⊢ ip (lc nC (cvC t) gb) w ≤ ∫ (a : Space), cvB t * w a
    exact integral_mono (by fun_prop) (by fun_prop) fun x => mul_le_mul_of_nonneg_right (cover D h ht x) (w0 x)
  have a := k 0 (by simp) (gradSq r) (by unfold gradSq; fun_prop) (fun x => by unfold gradSq; /-> x : Space  ⊢ 0 ≤ ∑ k, pd (unit k) r x ^ 2 -/ positivity)
  --> a : ∑ b ∈ range nC, cvC 0 b * ip (gb b) (gradSq r) ≤ cvB 0 * ∫ (x : Space), gradSq r x
  have b := k 1 (by simp) (fun x => r x^2) (by fun_prop) (fun x => by positivity)
  --> b : (∑ b ∈ range nC, cvC 1 b * ip (gb b) fun x => r x ^ 2) ≤ cvB 1 * ∫ (x : Space), r x ^ 2
  have c := sle fun b hb => mul_le_mul_of_nonneg_left (poinc (D.s b (D.c b hb)) (pt (gx b)) hr) (h.1 b hb)
  --> c : (∑ i ∈ range nC, gp i * ip (G (gs i) (pt (gx i))) fun x => r x ^ 2) ≤ ∑ i ∈ range nC, gp i * (gs i * ip (G (gs i) (pt (gx i))) (gradSq r) / 2 + ip (G (gs i) (pt (gx i))) r ^ 2)
  have d : (∫ x, VV x * r x^2) = _ := ip_lc D.tv (by fun_prop)
  --> d : ∫ (x : Space), VV x * r x ^ 2 = ∑ i ∈ range nV, gv i * ip (gb i) fun x => r x ^ 2
  simp only [cvC, if_true, one_ne_zero, if_false, sub_mul, neg_mul, ite_mul, zero_mul, sum_sub_distrib, sum_neg_distrib, sum_lt D.vc] at a b
  --> a : ∑ x ∈ range nC, gp x * gs x * ip (gb x) (gradSq r) ≤ cvB 0 * ∫ (x : Space), gradSq r x
  --> b : ((-∑ i ∈ range nV, gv i * ip (gb i) fun x => r x ^ 2) - ∑ x ∈ range nC, gp x * ip (gb x) fun x => r x ^ 2) ≤ cvB 1 * ∫ (x : Space), r x ^ 2
  simp only [mul_add, sum_add_distrib, ← mul_div_assoc, ← mul_assoc, ← sum_div] at c
  --> c : … ≤ (∑ i ∈ range nC, gp i * gs i * …) / 2 + ∑ x ∈ range nC, gp x * ip (G (gs x) (pt (gx x))) r ^ 2
  rw [form₁_self D.tV.weight hr, d]; unfold gb at *; linarith
end Z
end
end

-- Module Ob
def Ob.Facts : Prop :=
  (((0 : ℝ) < Numerics.«kap1») ∧ (((0 : ℝ) < Numerics.«kap2») ∧ (((Numerics.«cvB» (0 : ℕ)) < (1 : ℝ)) ∧ ((((Numerics.«kap1» + Numerics.«kap2») + (Numerics.«cvB» (1 : ℕ))) ≤ Numerics.«vLim») ∧ (∀ «j» : ℕ, «j» < Numerics.«nJ» → (((0 : ℝ) ≤ (Numerics.«jw» «j»)) ∧ ((0 : ℝ) ≤ … (the rest restates the numerics in Lean)
section
noncomputable section
namespace Z
open QM Real Finset Numerics
lemma symb (h : Ob.Facts) : ∀ x ≥ 0, 1 ≤ (∑ j ∈ range nJ, jw j * exp (-js j * x)) * (2*(1-cvB 0)*x+kap1) := by
  obtain ⟨⟨k1,-,c,-,w⟩,⟨j0,g0,s0,m0,tl⟩,⟨ce,mg⟩,-⟩ := h
  --> k1 : 0 < kap1;  c : cvB 0 < 1;  w : ∀ j < nJ, 0 ≤ jw j ∧ 0 ≤ js j;  j0 : 0 < nJ;  g0 : 0 < nG
  --> s0 : js 0 = 0;  m0 : jm 0 = 0;  tl : 1 ≤ jw 0 * (2 * (1 - cvB 0) * jm nG + kap1)
  --> ce : ∀ i < nG, 0 ≤ jm i ∧ 1 ≤ (∑ j ∈ range nJ, jw j * rexp (-js j * jm (i + 1))) * (2 * (1 - cvB 0) * jm i + kap1)
  --> mg : 0 ≤ jm nG
  intro x hx
  --> x : ℝ;  hx : x ≥ 0
  have c : 0 < 1-cvB 0 := by linarith
  have nn : ∀ j ∈ range nJ, 0 ≤ jw j * exp (-js j*x) := fun j hj => mul_nonneg (w j (mem_range.1 hj)).1 (exp_nonneg _)
  rcases le_total x (jm nG) with e | e
  --> e : x ≤ jm nG
  · obtain ⟨i, hi, a, b⟩ := exists_mesh_cell jm g0 ⟨m0 ▸ hx, e⟩
    --> i : ℕ;  hi : i < nG;  a : jm i ≤ x;  b : x ≤ jm (i + 1)
    obtain ⟨p, q⟩ := ce i hi
    --> p : 0 ≤ jm i
    --> q : 1 ≤ (∑ j ∈ range nJ, jw j * rexp (-js j * jm (i + 1))) * (2 * (1 - cvB 0) * jm i + kap1)
    exact q.trans (mul_le_mul (sle fun j hj => mul_le_mul_of_nonneg_left (exp_le_exp.2 (by nlinarith [(w j hj).2])) (w j hj).1) (by gcongr) (by positivity) (sum_nonneg nn))
  --> e : jm nG ≤ x
  · exact tl.trans (mul_le_mul (by simpa [s0] using single_le_sum nn (mem_range.2 j0)) (by gcongr) (by positivity) (sum_nonneg nn))
def Ex (k b : ℕ) : ℝ := if k < nE then ∑ i ∈ range nP, (if b = nC+i then fE k i else 0) else if b = k-nE then 1 else 0
lemma Ex_sum (D : DD) {k} (hk : k < nF) (F : ℕ → ℝ) : ∑ b ∈ range nB, Ex k b * F b = if k < nE then ∑ i ∈ range nP, fE k i * F (nC+i) else F (k-nE) := by
  unfold Ex; split_ifs
  --> h✝ : k < nE
  --> ⊢ ∑ x ∈ range nB, (∑ i ∈ range nP, if x = nC + i then fE k i else 0) * F x = ∑ i ∈ range nP, fE k i * F (nC + i)
  · simp only [sum_mul]; rw [sum_comm]; /-> ⊢ ∑ y ∈ range nP, ∑ x ∈ range nB, (if x = nC + y then fE k y else 0) * F x = ∑ i ∈ range nP, fE k i * F (nC + i) -/ exact sc fun i hi => by simp [D.p i hi]
  --> h✝ : ¬k < nE  ⊢ ∑ x ∈ range nB, (if x = k - nE then 1 else 0) * F x = F (k - nE)
  · have : k-nE < nB := by unfold nF at hk; /-> hk : k < nE + nB -/ omega
    simp [this]
lemma ip_ff (D : DD) {k} (hk : k < nF) {r} (hr : Trial r) : ip (ff k) r = ∑ b ∈ range nB, Ex k b * ip (gb b) r := by
  rw [Ex_sum D hk, ff]; split_ifs; exact ip_lc D.tp hr.weight; /-> h✝ : ¬k < nE  ⊢ ip (gb (k - nE)) r = ip (gb (k - nE)) r -/ rfl
lemma gG0_comm (a b) : gG0 a b = gG0 b a := by simp only [gG0]; /-> ⊢ ∑ j ∈ range nJ, jw j * gN (gs a + gs b + js j) (gSq (gx a 0 - gx b 0) (gx a 1 - gx b 1) (gx a 2 - gx b 2)) = ∑ j ∈ range nJ, jw j * gN (gs b + gs a + js j) (gSq (gx b 0 - gx a 0) (gx b 1 - gx a 1) (gx b 2 - gx a 2)) -/ rw [gSq_comm, add_comm (gs a)]
lemma fG_eq (D : DD) {j k} (hj : j < nF) (hk : k < nF) : fG j k = ∑ b ∈ range nB, (∑ a ∈ range nB, Ex j a * gG0 a b) * Ex k b := by
  have e : ∀ a b, gG a b = gG0 a b := mmx _ gG0_comm
  simp only [mul_comm _ (Ex k _), Ex_sum D hj, Ex_sum D hk, fG, fG1, e]
lemma fG_comm (D : DD) {j k} (hj : j < nF) (hk : k < nF) : fG j k = fG k j := by
  simp only [fG_eq D hj hk, fG_eq D hk hj, sum_mul]; rw [sum_comm]
  --> ⊢ ∑ y ∈ range nB, ∑ x ∈ range nB, Ex j y * gG0 y x * Ex k x = ∑ x ∈ range nB, ∑ i ∈ range nB, Ex k i * gG0 i x * Ex j x
  exact sc fun _ _ => sc fun _ _ => by rw [gG0_comm]; /-> x✝² : x✝³ < nB;  x✝ : x✝¹ < nB  ⊢ Ex j x✝³ * gG0 x✝¹ x✝³ * Ex k x✝¹ = Ex k x✝¹ * gG0 x✝¹ x✝³ * Ex j x✝³ -/ ring
def HH (a b : Space → ℝ) := form₁ VV a b + vLim * ip a b
lemma ip_self (r) : ip r r = ∫ x, r x^2 := by simp [ip, sq]
lemma coer (D : DD) (hc : Cv.Facts) (h : Ob.Facts) {r} (hr : Trial r) (z : ℕ → ℝ) :
    2 * ∑ k ∈ range nF, z k * ip (ff k) r + kap2 * ip r r ≤ quad nF fG z + HH r r + ∑ j ∈ range nT, fP j * ip (ff j) r^2 := by
  obtain ⟨k1,-,c,k,w⟩ := h.1
  --> k1 : 0 < kap1;  c : cvB 0 < 1;  k : kap1 + kap2 + cvB 1 ≤ vLim;  w : ∀ j < nJ, 0 ≤ jw j ∧ 0 ≤ js j
  have a := green (fun b => pt (gx b)) (sub_pos.2 c) k1 D.s (fun j hj => (w j hj).2) (symb h) (vm nF z Ex) hr
  --> a : 2 * ∑ i ∈ range nB, vm nF z Ex i * ip (G (gs i) (pt (gx i))) r ≤ quad nB (fun a b => ∑ j ∈ range nJ, jw j * gN (gs a + gs b + js j) (‖pt (gx a) - pt (gx b)‖ ^ 2)) (vm nF z Ex) + ((1 - cvB 0) * form₁ (fun x => 0) r r + kap1 * ∫ (x : Space), r x ^ 2)
  simp only [dpt] at a
  --> a : … ≤ quad nB (fun a b => ∑ x ∈ range nJ, jw x * gN (gs a + gs b + js x) (gSq (gx a 0 - gx b 0) (gx a 1 - gx b 1) (gx a 2 - gx b 2))) (vm nF z Ex) + …
  change 2 * ∑ i ∈ range nB, _ * ip (gb i) r ≤ quad nB gG0 _ + _ at a
  --> a : 2 * ∑ i ∈ range nB, vm nF z Ex i * ip (gb i) r ≤ quad nB gG0 (vm nF z Ex) + …
  rw [quad_vm, ← quad_congr fun i hi j hj => fG_eq D hi hj, vm_sum, form₁_self (by fun_prop) hr] at a
  --> a : 2 * ∑ p ∈ range nF, z p * ∑ k ∈ range nB, Ex p k * ip (gb k) r ≤ quad nF (fun i j => fG i j) z + ((1 - cvB 0) * ((∫ (x : Space), gradSq r x) / 2 + ∫ (x : Space), 0 * r x ^ 2) + kap1 * ∫ (x : Space), r x ^ 2)
  simp only [zero_mul, integral_zero] at a
  --> a : … ≤ quad nF (fun i j => fG i j) z + ((1 - cvB 0) * ((∫ (x : Space), gradSq r x) / 2 + 0) + kap1 * ∫ (x : Space), r x ^ 2)
  rw [sc fun k hk => congrArg (z k * ·) (ip_ff D hk hr)]
  --> ⊢ 2 * ∑ i ∈ range nF, z i * ∑ b ∈ range nB, Ex i b * ip (gb b) r + kap2 * ip r r ≤ …
  have b := crude D hc hr
  --> b : ((1 - cvB 0) * ∫ (x : Space), gradSq r x) / 2 - cvB 1 * ∫ (x : Space), r x ^ 2 ≤ form₁ VV r r + ∑ b ∈ range nC, gp b * ip (gb b) r ^ 2
  have d : ∑ b ∈ range nC, gp b * ip (gb b) r^2 ≤ ∑ j ∈ range nT, fP j * ip (ff j) r^2 := by
    rw [nT, sum_range_add]; refine le_add_of_nonneg_of_le (sum_nonneg fun j hj => ?_) (by simp [fP, ff])
    --> j : ℕ;  hj : j ∈ range nE  ⊢ 0 ≤ fP j * ip (ff j) r ^ 2
    rw [fP, if_pos (mem_range.1 hj)]; /-> ⊢ 0 ≤ (fM j + fm j) * ip (ff j) r ^ 2 -/ exact mul_nonneg (h.2.2.2.1 j (mem_range.1 hj)) (sq_nonneg _)
  have := mul_le_mul_of_nonneg_right k (show 0 ≤ ∫ x, r x^2 by positivity)
  --> this : (kap1 + kap2 + cvB 1) * ∫ (x : Space), r x ^ 2 ≤ vLim * ∫ (x : Space), r x ^ 2
  simp only [HH, ip_self]; /-> ⊢ … + kap2 * ∫ (x : Space), r x ^ 2 ≤ quad nF fG z + (form₁ VV r r + vLim * ∫ (x : Space), r x ^ 2) + … -/ linarith
def ex (x : Space) := wD + ∑ v ∈ range nV, ∑ w ∈ range (v+1), (if wK v w = 0 then 0 else wS v w) * G (ww v w) (pt (wP v w)) x - VV x * VV x
def Dq (p q : ℕ) := ∫ x, ex x * (pb p x * pb q x)
def vp (p : ℕ) (x : Space) := VV x * pb p x
def lp2 (p : ℕ) (x : Space) := LG (gs (nC+p)) (pt (gx (nC+p))) x / 2
def rh (p : ℕ) (x : Space) := vp p x - lp2 p x
def ph (p : ℕ) := lc nP (tri p) pb
def res (p : ℕ) (x : Space) := lc nP (tri p) rh x - lc nB (fit p) gb x
lemma lp2_ip (p r) : ip (lp2 p) r = (∫ x, LG (gs (nC+p)) (pt (gx (nC+p))) x * r x) / 2 := by
  simp only [ip, lp2, div_mul_eq_mul_div, integral_div]
section
variable (D : DD) {p q b : ℕ} {r : Space → ℝ}
include D
lemma tvp (hp : p < nP) : Trial (vp p) := by have := D.tV; have := D.tp p hp; unfold vp; /-> this✝ : Trial VV;  this : Trial (pb p)  ⊢ Trial fun x => VV x * pb p x -/ fun_prop
lemma tlp (hp : p < nP) : Trial (lp2 p) := by have := tLG (D.s _ (D.p p hp)) (pt (gx (nC+p))); unfold lp2; /-> this : Trial (LG (gs (nC + p)) (pt (gx (nC + p))))  ⊢ Trial fun x => LG (gs (nC + p)) (pt (gx (nC + p))) x / 2 -/ fun_prop
lemma trh (p) (hp : p < nP) : Trial (rh p) := by have := tvp D hp; have := tlp D hp; unfold rh; /-> this✝ : Trial (vp p);  this : Trial (lp2 p)  ⊢ Trial fun x => vp p x - lp2 p x -/ fun_prop
lemma tph (p) : Trial (ph p) := tlc D.tp _
lemma tres (p) : Trial (res p) := by have := tlc (trh D) (tri p); have := tlc D.tg (fit p); unfold res; /-> this✝ : Trial (lc nP (tri p) rh);  this : Trial (lc nB (fit p) gb)  ⊢ Trial fun x => lc nP (tri p) rh x - lc nB (fit p) gb x -/ fun_prop
lemma vp_ip (hp : p < nP) (hr : Trial r) : ip (vp p) r = ∑ v ∈ range nV, vS v p * ip (G (vw v p) (pt (vP v p))) r := by
  rw [← ip_lc (f := fun v => G (vw v p) (pt (vP v p))) (fun v hv => tG' (D.w (D.v v hv) (D.p p hp)) _) hr.weight]; congr 1; ext x
  --> x : Space  ⊢ vp p x = lc nV (fun v => vS v p) (fun v => G (vw v p) (pt (vP v p))) x
  rw [vp, VV, lc, sum_mul]; /-> ⊢ ∑ i ∈ range nV, gv i * gb i x * pb p x = lc nV (fun v => vS v p) (fun v => G (vw v p) (pt (vP v p))) x -/ exact sc fun v hv => by rw [mul_assoc, pb, D.mul (D.v v hv) (D.p p hp), ← mul_assoc]; /-> v : ℕ;  hv : v < nV  ⊢ gv v * gS v (nC + p) * G (gs v * gs (nC + p) / (gs v + gs (nC + p))) (pt fun k => gMean (gs v) (gs (nC + p)) (gx v k) (gx (nC + p) k)) x = (fun v => vS v p) v * (fun v => G (vw v p) (pt (vP v p))) v x -/ rfl
lemma rh_g (hp : p < nP) (hb : b < nB) : ip (rh p) (gb b) = oH p b := by
  unfold rh; rw [sub_ip (tvp D hp) (tlp D hp) (D.tg b hb), vp_ip D hp (D.tg b hb), lp2_ip, gb, LGG (D.s _ (D.p p hp)) (D.s b hb), dpt]
  --> ⊢ ∑ v ∈ range nV, vS v p * ip (G (vw v p) (pt (vP v p))) (G (gs b) (pt (gx b))) - gL (gs (nC + p) + gs b) (gSq (gx (nC + p) 0 - gx b 0) (gx (nC + p) 1 - gx b 1) (gx (nC + p) 2 - gx b 2)) / 2 = oH p b
  refine congrArg (· - _) (sc fun v hv => congrArg _ ?_)
  --> v : ℕ;  hv : v < nV
  --> ⊢ … = gN (vw v p + gs b) (gSq (vP v p 0 - gx b 0) (vP v p 1 - gx b 1) (vP v p 2 - gx b 2))
  rw [← dpt]; /-> ⊢ ip (G (vw v p) (pt (vP v p))) (G (gs b) (pt (gx b))) = gN (vw v p + gs b) (‖pt (vP v p) - pt (gx b)‖ ^ 2) -/ exact GG (D.w (D.v v hv) (D.p p hp)) (D.s b hb) _ _
lemma vp_lp (hp : p < nP) (hq : q < nP) : ip (vp p) (lp2 q) = oX p q / 2 := by
  rw [vp_ip D hp (tlp D hq), oX, sum_div]; refine sc fun v hv => ?_
  --> v : ℕ;  hv : v < nV
  --> ⊢ vS v p * ip (G (vw v p) (pt (vP v p))) (lp2 q) = vS v p * gL (gs (nC + q) + vw v p) (gSq (gx (nC + q) 0 - vP v p 0) (gx (nC + q) 1 - vP v p 1) (gx (nC + q) 2 - vP v p 2)) / 2
  rw [ip_comm, lp2_ip, LGG (t := vw v p) (D.s _ (D.p q hq)) (D.w (D.v v hv) (D.p p hp)), dpt]; /-> ⊢ vS v p * (… / 2) = vS v p * gL (gs (nC + q) + vw v p) (gSq (gx (nC + q) 0 - vP v p 0) (gx (nC + q) 1 - vP v p 1) (gx (nC + q) 2 - vP v p 2)) / 2 -/ ring
omit D in
lemma gF_eq {s} (hs : 0 < s) (v w r) : wZ v w * gF s r = wS v w * gN s r := by
  rw [wZ, gF, gN, sqrt_mul pi_pos.le, mul_pow, pow_succ √s 2, sq_sqrt hs.le]; /-> ⊢ wS v w / √π ^ 3 * (rexp (-r / s) / (s * √s)) = wS v w * (rexp (-r / s) / (√π ^ 3 * (s * √s))) -/ ring
lemma ex_nn (x) : 0 ≤ ex x := by
  rw [ex, sub_nonneg, VV, lc, sum_mul_sum, sym_sum _ fun _ _ => mul_comm _ _, wD]
  --> ⊢ ∑ p ∈ range nV, ∑ q ∈ range (p + 1), (if q = p then 1 else 2) * (gv p * gb p x * (gv q * gb q x)) ≤ (∑ v ∈ range nV, ∑ w ∈ range (v + 1), if wK v w = 0 then |wS v w| * gN (ww v w) 0 else 0) + ∑ v ∈ range nV, ∑ w ∈ range (v + 1), (if wK v w = 0 then 0 else wS v w) * G (ww v w) (pt (wP v w)) x
  simp only [← sum_add_distrib]; refine sle fun v hv => sle fun w hw => ?_
  --> v : ℕ;  hv : v < nV;  w : ℕ;  hw : w < v + 1
  --> ⊢ (if w = v then 1 else 2) * (gv v * gb v x * (gv w * gb w x)) ≤ (if wK v w = 0 then |wS v w| * gN (ww v w) 0 else 0) + …
  have b : 0 < ww v w := D.w (D.v v hv) (D.v w (by omega))
  refine le_of_eq_of_le (b := wS v w * G (ww v w) (pt (wP v w)) x) ?_ ?_
  --> ⊢ (if w = v then 1 else 2) * (gv v * gb v x * (gv w * gb w x)) = wS v w * G (ww v w) (pt (wP v w)) x
  · rw [mul_mul_mul_comm (gv v), D.mul (D.v v hv) (D.v w (by omega))]; unfold wS ww wP; push_cast; /-> ⊢ (if w = v then 1 else 2) * (gv v * gv w * (gS v w * G (gs v * gs w / (gs v + gs w)) (pt fun k => gMean (gs v) (gs w) (gx v k) (gx w k)) x)) = (if w = v then 1 else 2) * (gv v * gv w * gS v w) * G (gs v * gs w / (gs v + gs w)) (pt fun k => gMean (gs v) (gs w) (gx v k) (gx w k)) x -/ ring
  --> ⊢ wS v w * G (ww v w) (pt (wP v w)) x ≤ …
  split_ifs
  --> h✝ : wK v w = 0
  --> ⊢ wS v w * G (ww v w) (pt (wP v w)) x ≤ |wS v w| * gN (ww v w) 0 + 0 * G (ww v w) (pt (wP v w)) x
  · rw [zero_mul, add_zero]; refine mul_le_mul (le_abs_self _) ?_ (G_nn ..) (abs_nonneg _)
    --> ⊢ G (ww v w) (pt (wP v w)) x ≤ gN (ww v w) 0
    unfold G gN; gcongr; /-> ⊢ 0 ≤ ‖x - pt (wP v w)‖ ^ 2 -/ positivity
  --> h✝ : ¬wK v w = 0  ⊢ wS v w * G (ww v w) (pt (wP v w)) x ≤ 0 + wS v w * G (ww v w) (pt (wP v w)) x
  · simp
lemma vp_vp (hp : p < nP) (hq : q < nP) : HI (fun x => ex x * (pb p x * pb q x)) (oV0 p q - ip (vp p) (vp q)) := by
  have a : 0 < pw p q := D.w (D.p p hp) (D.p q hq)
  have I : ∀ v < nV, ∀ w < v+1, HI (fun x => (if wK v w = 0 then 0 else wS v w) * (G (ww v w) (pt (wP v w)) x * G (pw p q) (pt (pP p q)) x))
      (if wK v w = 0 then 0 else wZ v w * gF (ww v w + pw p q) (‖pt (wP v w) - pt (pP p q)‖^2)) := fun v hv w hw => by
    --> v : ℕ;  hv : v < nV;  w : ℕ;  hw : w < v + 1
    --> ⊢ HI (fun x => (if wK v w = 0 then 0 else wS v w) * (G (ww v w) (pt (wP v w)) x * G (pw p q) (pt (pP p q)) x)) (if wK v w = 0 then 0 else wZ v w * gF (ww v w + pw p q) (‖pt (wP v w) - pt (pP p q)‖ ^ 2))
    have b : 0 < ww v w := D.w (D.v v hv) (D.v w (by omega))
    have := tG' a (pt (pP p q)); have := tG' b (pt (wP v w))
    --> this✝ : Trial (G (pw p q) (pt (pP p q)));  this : Trial (G (ww v w) (pt (wP v w)))
    exact (HI.mul ⟨by fun_prop, GG b a _ _⟩ _).cg (fun _ => rfl) (by rw [gF_eq (add_pos b a), ite_mul, zero_mul])
  have J : HI (fun x => vp p x * vp q x) (ip (vp p) (vp q)) := ⟨by have := tvp D hp; have := tvp D hq; fun_prop, rfl⟩
  refine ((((HI.mul ⟨(tG' a (pt (pP p q))).integrable, G_int a _⟩ wD).add (HI.sum fun v hv => HI.sum (I v hv))).mul (gS (nC+p) (nC+q))).add (J.mul (-1))).cg (fun x => ?_) (by simp only [dpt, oV0]; ring)
  --> x : Space
  --> ⊢ ex x * (pb p x * pb q x) = gS (nC + p) (nC + q) * (wD * G (pw p q) (pt (pP p q)) x + ∑ i ∈ range nV, ∑ i_1 ∈ range (i + 1), (if wK i i_1 = 0 then 0 else wS i i_1) * (G (ww i i_1) (pt (wP i i_1)) x * G (pw p q) (pt (pP p q)) x)) + -1 * (vp p x * vp q x)
  have e : pb p x * pb q x = gS (nC+p) (nC+q) * G (pw p q) (pt (pP p q)) x := D.mul (D.p p hp) (D.p q hq) x
  rw [vp, vp, mul_mul_mul_comm (VV x), e, ex]; simp only [← mul_assoc, ← sum_mul]; /-> ⊢ (wD + ∑ v ∈ range nV, ∑ w ∈ range (v + 1), (if wK v w = 0 then 0 else wS v w) * G (ww v w) (pt (wP v w)) x - VV x * VV x) * gS (nC + p) (nC + q) * G (pw p q) (pt (pP p q)) x = gS (nC + p) (nC + q) * (wD * G (pw p q) (pt (pP p q)) x + (∑ i ∈ range nV, ∑ i_1 ∈ range (i + 1), … * G (ww i i_1) (pt (wP i i_1)) x) * G (pw p q) (pt (pP p q)) x) + -1 * VV x * VV x * gS (nC + p) (nC + q) * G (pw p q) (pt (pP p q)) x -/ ring
lemma rh_rh (hp : p < nP) (hq : q < nP) : ip (rh p) (rh q) = oQ p q - Dq p q := by
  have e : oV1 (max p q) (min p q) = ip (vp p) (vp q) + Dq p q := by
    rw [oV1, show oV0 (max p q) (min p q) = ip (vp (max p q)) (vp (min p q)) + Dq (max p q) (min p q) by rw [Dq, (vp_vp D (by omega) (by omega)).2]; /-> ⊢ oV0 (max p q) (min p q) = ip (vp (max p q)) (vp (min p q)) + (oV0 (max p q) (min p q) - ip (vp (max p q)) (vp (min p q))) -/ ring]
    --> ⊢ (if min p q ≤ max p q then ip (vp (max p q)) (vp (min p q)) + Dq (max p q) (min p q) else 0) = ip (vp p) (vp q) + Dq p q
    exact mmx (fun p q => ip (vp p) (vp q) + Dq p q) (fun a b => by simp only [Dq, ip_comm (vp a), mul_comm (pb a _)]) p q
  have := trh D q hq
  --> this : Trial (rh q)
  unfold rh at *; rw [sub_ip (tvp D hp) (tlp D hp) this, ip_sub (tvp D hq) (tlp D hq) (tvp D hp), ip_sub (tvp D hq) (tlp D hq) (tlp D hp),
    ip_comm (lp2 p) (vp q), vp_lp D hp hq, vp_lp D hq hp, lp2_ip, oQ, e]
  --> this : Trial fun x => vp q x - lp2 q x
  --> ⊢ ip (vp p) (vp q) - oX p q / 2 - (oX q p / 2 - (∫ (x : Space), LG (gs (nC + p)) (pt (gx (nC + p))) x * lp2 q x) / 2) = ip (vp p) (vp q) + Dq p q - oX p q / 2 - oX q p / 2 + gLL (gs (nC + p) + gs (nC + q)) (gSq (gx (nC + p) 0 - gx (nC + q) 0) (gx (nC + p) 1 - gx (nC + q) 1) (gx (nC + p) 2 - gx (nC + q) 2)) / 4 - Dq p q
  simp only [lp2, ← mul_div_assoc, integral_div]
  --> ⊢ ip (vp p) (vp q) - oX p q / 2 - (oX q p / 2 - (∫ (a : Space), LG (gs (nC + p)) (pt (gx (nC + p))) a * LG (gs (nC + q)) (pt (gx (nC + q))) a) / 2 / 2) = …
  rw [LGLG (D.s _ (D.p p hp)) (D.s _ (D.p q hq)), dpt]; /-> ⊢ ip (vp p) (vp q) - oX p q / 2 - (oX q p / 2 - … / 2 / 2) = ip (vp p) (vp q) + Dq p q - oX p q / 2 - oX q p / 2 + gLL (gs (nC + p) + gs (nC + q)) (gSq (gx (nC + p) 0 - gx (nC + q) 0) (gx (nC + p) 1 - gx (nC + q) 1) (gx (nC + p) 2 - gx (nC + q) 2)) / 4 - Dq p q -/ ring
lemma tH_eq (hb : b < nB) : ip (lc nP (tri p) rh) (gb b) = tH p b := by
  rw [ip_lc (trh D) (D.tg b hb).weight]; /-> ⊢ ∑ i ∈ range nP, tri p i * ip (rh i) (gb b) = tH p b -/ exact sc fun i hi => by rw [rh_g D hi hb]
lemma tR_eq (p q) : ip (res p) (res q) = tR p q - ∑ k ∈ range nP, (∑ i ∈ range nP, tri p i * Dq i k) * tri q k := by
  rw [tR, sub_right_comm, sub_right_comm (∑ i ∈ range nP, _), ← sum_sub_distrib]
  --> ⊢ ip (res p) (res q) = ∑ x ∈ range nP, (tri q x * tQ p x - (∑ i ∈ range nP, tri p i * Dq i x) * tri q x) - ∑ b ∈ range nB, fit p b * tH q b - ∑ b ∈ range nB, fit q b * tF p b
  have a := fun p => tlc (trh D) (tri p); have b := fun p => tlc D.tg (fit p)
  --> a : ∀ (p : ℕ), Trial (lc nP (tri p) rh);  b : ∀ (p : ℕ), Trial (lc nB (fit p) gb)
  refine (ip_sub (a q) (b q) (tres D p)).trans (congrArg₂ _ ((sub_ip (a p) (b p) (a q)).trans (congrArg₂ _ ?_ ?_)) ?_)
  --> ⊢ ip (lc nP (tri p) rh) (lc nP (tri q) rh) = …
  · rw [ip_lc' (trh D) (a p).weight]; refine sc fun i hi => ?_
    --> i : ℕ;  hi : i < nP
    --> ⊢ tri q i * ip (lc nP (tri p) rh) (rh i) = tri q i * tQ p i - (∑ i_1 ∈ range nP, tri p i_1 * Dq i_1 i) * tri q i
    rw [ip_lc (trh D) (trh D i hi).weight, mul_comm _ (tri q i), ← mul_sub, tQ, ← sum_sub_distrib]; /-> ⊢ tri q i * ∑ i_1 ∈ range nP, tri p i_1 * ip (rh i_1) (rh i) = tri q i * ∑ x ∈ range nP, (tri p x * oQ x i - tri p x * Dq x i) -/ exact congrArg _ (sc fun j hj => by rw [rh_rh D hj hi, mul_sub])
  --> ⊢ ip (lc nB (fit p) gb) (lc nP (tri q) rh) = ∑ b ∈ range nB, fit p b * tH q b
  · rw [ip_lc D.tg (a q).weight]; /-> ⊢ ∑ i ∈ range nB, fit p i * ip (gb i) (lc nP (tri q) rh) = ∑ b ∈ range nB, fit p b * tH q b -/ exact sc fun i hi => by rw [ip_comm, tH_eq D hi]
  --> ⊢ ip (res p) (lc nB (fit q) gb) = ∑ b ∈ range nB, fit q b * tF p b
  · rw [ip_lc' D.tg (tres D p).weight]; refine sc fun i hi => congrArg _ ?_
    --> i : ℕ;  hi : i < nB  ⊢ ip (res p) (gb i) = tF p i
    refine (sub_ip (a p) (b p) (D.tg i hi)).trans (congrArg₂ _ (tH_eq D hi) ?_)
    --> ⊢ ip (lc nB (fit p) gb) (gb i) = ∑ a ∈ range nB, fit p a * gS i a
    rw [ip_lc D.tg (D.tg i hi).weight]; /-> ⊢ ∑ i_1 ∈ range nB, fit p i_1 * ip (gb i_1) (gb i) = ∑ a ∈ range nB, fit p a * gS i a -/ exact sc fun j hj => by rw [D.S hj hi, gS_comm]
lemma form_lc {n f} (hf : ∀ i < n, Trial (f i)) (c) (hr : Trial r) : form₁ VV (lc n c f) r = ∑ i ∈ range n, c i * form₁ VV (f i) r := by
  unfold lc
  --> ⊢ form₁ VV (fun x => ∑ i ∈ range n, c i * f i x) r = ∑ i ∈ range n, c i * form₁ VV (f i) r
  simpa using form₁_sum_sum D.tV.weight (range n) (range 1) c (fun _ => 1) (fun i hi => hf i (mem_range.1 hi)) (fun _ _ => hr)
lemma HH_lc {n f} (hf : ∀ i < n, Trial (f i)) (c) (hr : Trial r) : HH (lc n c f) r = ∑ i ∈ range n, c i * HH (f i) r := by
  simp only [HH, form_lc D hf c hr, ip_lc hf hr.weight, mul_sum, ← sum_add_distrib]; /-> ⊢ ∑ x ∈ range n, (c x * form₁ VV (f x) r + vLim * (c x * ip (f x) r)) = ∑ i ∈ range n, c i * (form₁ VV (f i) r + vLim * ip (f i) r) -/ exact sc fun _ _ => by ring
omit D in
lemma HH_comm (a b) : HH a b = HH b a := by rw [HH, HH, form₁_comm, ip_comm]
lemma form_ph (hr : Trial r) : form₁ VV (ph p) r = ip (lc nP (tri p) rh) r := by
  rw [ph, form_lc D D.tp _ hr, ip_lc (trh D) hr.weight]; refine sc fun i hi => congrArg _ ?_
  --> i : ℕ;  hi : i < nP  ⊢ form₁ VV (pb i) r = ip (rh i) r
  refine (formG (D.s _ (D.p i hi)) _ D.tV.weight hr).trans (.symm ((sub_ip (tvp D hi) (tlp D hi) hr).trans ?_))
  --> ⊢ ip (vp i) r - ip (lp2 i) r = (∫ (x : Space), VV x * (G (gs (nC + i)) (pt (gx (nC + i))) x * r x)) - (∫ (x : Space), LG (gs (nC + i)) (pt (gx (nC + i))) x * r x) / 2
  rw [lp2_ip]; /-> ⊢ ip (vp i) r - … = (∫ (x : Space), VV x * (G (gs (nC + i)) (pt (gx (nC + i))) x * r x)) - (∫ (x : Space), LG (gs (nC + i)) (pt (gx (nC + i))) x * r x) / 2 -/ simp only [ip, vp, mul_assoc, pb, gb]
lemma tA_eq (p q) : HH (ph p) (ph q) = tA p q := by
  rw [HH_comm, ph, HH_lc D D.tp _ (tph D p)]; refine sc fun i hi => congrArg _ ?_
  --> i : ℕ;  hi : i < nP  ⊢ HH (pb i) (ph p) = tH p (nC + i) + vLim * tS p (nC + i)
  rw [HH_comm, HH, form_ph D (D.tp i hi), pb, tH_eq D (D.p i hi), ph, D.S1 _ (D.p i hi)]; /-> ⊢ tH p (nC + i) + vLim * ∑ i_1 ∈ range nP, tri p i_1 * gS (nC + i_1) (nC + i) = … -/ rfl
lemma TF : nT ≤ nF := by have := D.cp; unfold nT nF; /-> this : nC + nP ≤ nB  ⊢ nE + nC ≤ nE + nB -/ omega
lemma tL_eq (p) {j} (hj : j < nF) : ip (ff j) (ph p) = tL p j := by
  rw [ip_ff D hj (tph D p), tL, ← Ex_sum D hj (tS p)]; /-> ⊢ ∑ b ∈ range nB, Ex j b * ip (gb b) (ph p) = ∑ b ∈ range nB, Ex j b * tS p b -/ exact sc fun b hb => by rw [ip_comm, ph, D.S1 _ hb]; /-> b : ℕ;  hb : b < nB  ⊢ Ex j b * ∑ i ∈ range nP, tri p i * gS (nC + i) b = Ex j b * tS p b -/ rfl
lemma HH_ph (p) (hr : Trial r) : HH (ph p) r = ip (res p) r + ∑ k ∈ range nF, tC0 p k * ip (ff k) r := by
  unfold res
  --> ⊢ HH (ph p) r = ip (fun x => lc nP (tri p) rh x - lc nB (fit p) gb x) r + ∑ k ∈ range nF, tC0 p k * ip (ff k) r
  rw [HH, form_ph D hr, sub_ip (tlc (trh D) _) (tlc D.tg _) hr, ip_lc D.tg hr.weight, ph, ip_lc D.tp hr.weight, nF, sum_range_add,
    sum_eq_zero (s := range nE) fun i hi => by simp [tC0, mem_range.1 hi]]
  --> ⊢ ip (lc nP (tri p) rh) r + vLim * ∑ i ∈ range nP, tri p i * ip (pb i) r = ip (lc nP (tri p) rh) r - ∑ i ∈ range nB, fit p i * ip (gb i) r + (0 + ∑ x ∈ range nB, tC0 p (nE + x) * ip (ff (nE + x)) r)
  simp only [tC0, ff, add_lt_iff_neg_left, not_lt_zero, if_false, Nat.add_sub_cancel_left, add_mul, sum_add_distrib]
  --> ⊢ … = … + (0 + (∑ i ∈ range nB, fit p i * ip (gb i) r + ∑ x ∈ range nB, (if x < nC then 0 else if x - nC < nP then vLim * tri p (x - nC) else 0) * ip (gb x) r))
  have : ∑ k ∈ range nB, (if k < nC then 0 else if k-nC < nP then vLim * tri p (k-nC) else 0) * ip (gb k) r = vLim * ∑ i ∈ range nP, tri p i * ip (pb i) r := by
    have := D.cp
    --> this : nC + nP ≤ nB
    rw [show nB = nC+(nB-nC) by omega, sum_range_add, sum_eq_zero fun i hi => by simp [mem_range.1 hi], mul_sum, ← sum_lt (show nP ≤ nB-nC by omega)]
    --> ⊢ 0 + ∑ x ∈ range (nB - nC), (if nC + x < nC then 0 else if nC + x - nC < nP then vLim * tri p (nC + x - nC) else 0) * ip (gb (nC + x)) r = ∑ i ∈ range (nB - nC), if i < nP then vLim * (tri p i * ip (pb i) r) else 0
    simp [pb, mul_assoc]
  linarith
end
lemma quad_def (n A y) : quad n A y = ∑ p ∈ range n, y p * ∑ q ∈ range n, y q * A p q := by
  simp only [quad, mul_sum]; exact sc fun _ _ => sc fun _ _ => by ring
lemma fin_alg (D : DD) (h : Ob.Facts) (t y : ℕ → ℝ) (hy : y = vm nT t fY) :
    quad nF fG (fun k => (if k < nT then fN k * t k else 0) - vm nY y tC k) + quad nY tR y / kap2 ≤
    quad nY tA y + ∑ j ∈ range nT, (fP j * vm nY y tL j^2 + fN j * t j^2 - 2 * (fN j * t j * vm nY y tL j)) := by
  have P := quad_nonneg h.2.2.2.2.1 t
  --> P : 0 ≤ quad nT (fun i j => (∑ q ∈ range nY, tB i q * fY j q + if i = j then fN i else 0) - fN i * fG i j * fN j) t
  rw [quad_sub, quad_add, quad_diagonal] at P
  --> P : 0 ≤ quad nT (fun i j => ∑ q ∈ range nY, tB i q * fY j q) t + ∑ i ∈ range nT, fN i * t i ^ 2 - quad nT (fun i j => fN i * fG i j * fN j) t
  have e1 : quad nT (fun i j => ∑ q ∈ range nY, tB i q * fY j q) t = quad nY tAA y + 2 * ∑ j ∈ range nT, fN j * t j * vm nY y tG j - 2 * ∑ j ∈ range nT, fN j * t j * vm nY y tL j := by
    simp only [tB, add_mul, sum_add_distrib]; rw [quad_add, ← quad_vm, ← hy, add_sub_assoc, quad_def nT, ← mul_sub, ← sum_sub_distrib, mul_sum]
    --> ⊢ quad nY tAA y + ∑ p ∈ range nT, t p * ∑ q ∈ range nT, t q * ∑ x ∈ range nY, 2 * (fN p * (tG x p - tL x p)) * fY q x = quad nY tAA y + ∑ i ∈ range nT, 2 * (fN i * t i * vm nY y tG i - fN i * t i * vm nY y tL i)
    refine congrArg _ (sc fun j _ => ?_)
    --> j : ℕ;  x✝ : j < nT
    --> ⊢ t j * ∑ q ∈ range nT, t q * ∑ x ∈ range nY, 2 * (fN j * (tG x j - tL x j)) * fY q x = 2 * (fN j * t j * vm nY y tG j - fN j * t j * vm nY y tL j)
    simp only [mul_comm _ (fY _ _)]; rw [← vm_sum, ← hy]
    --> ⊢ t j * ∑ k ∈ range nY, y k * (2 * (fN j * (tG k j - tL k j))) = …
    simp only [vm, mul_sum, ← sum_sub_distrib]; /-> ⊢ ∑ i ∈ range nY, t j * (y i * (2 * (fN j * (tG i j - tL i j)))) = ∑ i ∈ range nY, 2 * (fN j * t j * (y i * tG i j) - fN j * t j * (y i * tL i j)) -/ exact sc fun _ _ => by ring
  have tg : ∀ p, ∀ k < nF, tG p k = ∑ i ∈ range nF, tC p i * fG i k := fun p k hk => sc fun i hi => by rw [fG_comm D hk hi]
  have e2 : quad nY tAA y = quad nY tA y - quad nY tR y / kap2 - quad nF fG (vm nY y tC) + ∑ j ∈ range nT, fP j * vm nY y tL j^2 := by
    unfold tAA; rw [quad_add, quad_sub, quad_sub, quad_vm, ← quad_diagonal, quad_vm]
    --> ⊢ quad nY tA y - quad nY (fun p q => tR p q / kap2) y - quad nY (fun p q => ∑ k ∈ range nF, tG p k * tC q k) y + quad nY (fun p q => ∑ j ∈ range nT, tL p j * fP j * tL q j) y = quad nY tA y - quad nY tR y / kap2 - quad nY (fun p q => ∑ k ∈ range nF, (∑ i ∈ range nF, tC p i * fG i k) * tC q k) y + quad nY (fun p q => ∑ k ∈ range nT, (∑ i ∈ range nT, tL p i * if i = k then fP i else 0) * tL q k) y
    congr 1; congr 1
    --> ⊢ quad nY tA y - quad nY (fun p q => tR p q / kap2) y = quad nY tA y - quad nY tR y / kap2
    · simp only [div_eq_inv_mul, quad_mul]
    --> ⊢ quad nY (fun p q => ∑ k ∈ range nF, tG p k * tC q k) y = quad nY (fun p q => ∑ k ∈ range nF, (∑ i ∈ range nF, tC p i * fG i k) * tC q k) y
    · exact quad_congr (fun p _ q _ => sc fun k hk => by rw [tg p k hk]) _
    --> ⊢ quad nY (fun p q => ∑ j ∈ range nT, tL p j * fP j * tL q j) y = quad nY (fun p q => ∑ k ∈ range nT, (∑ i ∈ range nT, tL p i * if i = k then fP i else 0) * tL q k) y
    · exact quad_congr (fun p _ q _ => sc fun k hk => by simp [hk]) _
  have e3 : ∀ a b : ℕ → ℝ, quad nF fG (fun k => a k - b k) = quad nF fG a + quad nF fG b - 2 * ∑ j ∈ range nF, a j * ∑ i ∈ range nF, b i * fG j i := fun a b => by
    --> a b : ℕ → ℝ
    --> ⊢ (quad nF fG fun k => a k - b k) = quad nF fG a + quad nF fG b - 2 * ∑ j ∈ range nF, a j * ∑ i ∈ range nF, b i * fG j i
    have : ∑ j ∈ range nF, b j * ∑ i ∈ range nF, a i * fG j i = ∑ j ∈ range nF, a j * ∑ i ∈ range nF, b i * fG j i := by
      simp only [mul_sum]; rw [sum_comm]; /-> ⊢ ∑ y ∈ range nF, ∑ x ∈ range nF, b x * (a y * fG x y) = ∑ x ∈ range nF, ∑ i ∈ range nF, a x * (b i * fG x i) -/ exact sc fun i hi => sc fun j hj => by rw [fG_comm D hi hj]; /-> i : ℕ;  hi : i < nF;  j : ℕ;  hj : j < nF  ⊢ b j * (a i * fG j i) = a i * (b j * fG j i) -/ ring
    simp only [quad_def, sub_mul, mul_sub, sum_sub_distrib]; /-> ⊢ ∑ x ∈ range nF, a x * ∑ x_1 ∈ range nF, a x_1 * fG x x_1 - ∑ x ∈ range nF, b x * ∑ x_1 ∈ range nF, a x_1 * fG x x_1 - (∑ x ∈ range nF, a x * ∑ x_1 ∈ range nF, b x_1 * fG x x_1 - ∑ x ∈ range nF, b x * ∑ x_1 ∈ range nF, b x_1 * fG x x_1) = ∑ p ∈ range nF, a p * ∑ q ∈ range nF, a q * fG p q + ∑ p ∈ range nF, b p * ∑ q ∈ range nF, b q * fG p q - … -/ linarith
  have e4 : quad nF fG (fun k => if k < nT then fN k * t k else 0) = quad nT (fun i j => fN i * fG i j * fN j) t := by
    rw [quad_def]; simp only [ite_mul, zero_mul, sum_lt (TF D)]; simp only [mul_sum]; /-> ⊢ ∑ x ∈ range nT, ∑ i ∈ range nT, fN x * t x * (fN i * t i * fG x i) = … -/ exact sc fun _ _ => sc fun _ _ => by ring
  have e5 : ∀ j, ∑ i ∈ range nF, vm nY y tC i * fG j i = vm nY y tG j := fun j => vm_sum ..
  rw [e3, e4]; simp only [e5, ite_mul, zero_mul, sum_lt (TF D), sum_add_distrib, sum_sub_distrib, ← mul_sum]; /-> ⊢ quad nT (fun i j => fN i * fG i j * fN j) t + quad nF fG (vm nY y tC) - 2 * ∑ i ∈ range nT, fN i * t i * vm nY y tG i + quad nY tR y / kap2 ≤ quad nY tA y + (∑ x ∈ range nT, fP x * vm nY y tL x ^ 2 + ∑ x ∈ range nT, fN x * t x ^ 2 - 2 * ∑ i ∈ range nT, fN i * t i * vm nY y tL i) -/ linarith
lemma onebody (D : DD) (hc : Cv.Facts) (h : Ob.Facts) {u} (hu : Trial u) : 0 ≤ HH u u + ∑ j ∈ range nE, fM j * ip (ff j) u^2 := by
  let t := fun j => ip (ff j) u
  obtain ⟨y, hy⟩ : ∃ y, y = vm nT t fY := ⟨_, rfl⟩
  have A := fin_alg D h t y hy
  --> A : (quad nF fG fun k => (if k < nT then fN k * t k else 0) - vm nY y tC k) + quad nY tR y / kap2 ≤ quad nY tA y + ∑ j ∈ range nT, (fP j * vm nY y tL j ^ 2 + fN j * t j ^ 2 - 2 * (fN j * t j * vm nY y tL j))
  have t1 : ∀ p < nY, Trial (ph p) := fun p _ => tph D p
  have t2 : ∀ p < nY, Trial (res p) := fun p _ => tres D p
  have tφ := tlc t1 y; have tρ := tlc t2 y
  --> tφ : Trial (lc nY y ph);  tρ : Trial (lc nY y res)
  obtain ⟨r, er⟩ : ∃ r, r = fun x => u x - lc nY y ph x := ⟨_, rfl⟩
  have hr : Trial r := by rw [er]; /-> ⊢ Trial fun x => u x - lc nY y ph x -/ fun_prop
  have B := coer D hc h hr (fun k => (if k < nT then fN k * t k else 0) - vm nY y tC k)
  --> B : 2 * ∑ k ∈ range nF, ((if k < nT then fN k * t k else 0) - vm nY y tC k) * ip (ff k) r + kap2 * ip r r ≤ (quad nF fG fun k => (if k < nT then fN k * t k else 0) - vm nY y tC k) + HH r r + ∑ j ∈ range nT, fP j * ip (ff j) r ^ 2
  have sp : ∀ v, Trial v → HH u v = HH (lc nY y ph) v + HH r v := fun v hv => by
    --> v : Space → ℝ;  hv : Trial v  ⊢ HH u v = HH (lc nY y ph) v + HH r v
    have := HH_lc D (n := 2) (f := fun i => if i = 0 then lc nY y ph else r) (fun i _ => by split_ifs <;> assumption) (fun _ => 1) hv
    --> this : HH (lc 2 (fun x => 1) fun i => if i = 0 then lc nY y ph else r) v = ∑ i ∈ range 2, 1 * HH (if i = 0 then lc nY y ph else r) v
    rw [show lc 2 _ _ = u by ext x; rw [lc]; simp [sum_range_succ, er]] at this
    --> this : HH u v = ∑ i ∈ range 2, 1 * HH (if i = 0 then lc nY y ph else r) v
    simpa [sum_range_succ] using this
  have a1 : HH (lc nY y ph) (lc nY y ph) = quad nY tA y := by
    rw [HH_lc D t1 _ tφ, quad_def]; refine sc fun p _ => ?_
    --> p : ℕ;  x✝ : p < nY  ⊢ y p * HH (ph p) (lc nY y ph) = y p * ∑ q ∈ range nY, y q * tA p q
    rw [HH_comm, HH_lc D t1 _ (tph D p)]; /-> ⊢ y p * ∑ i ∈ range nY, y i * HH (ph i) (ph p) = y p * ∑ q ∈ range nY, y q * tA p q -/ simp only [HH_comm _ (ph p), tA_eq D]
  have a2 : ip (lc nY y res) (lc nY y res) ≤ quad nY tR y := by
    rw [ip_lc t2 tρ.weight]; simp only [ip_lc' t2 (tres D _).weight, tR_eq D]
    --> ⊢ ∑ x ∈ range nY, y x * ∑ x_1 ∈ range nY, y x_1 * (tR x x_1 - ∑ k ∈ range nP, (∑ i ∈ range nP, tri x i * Dq i k) * tri x_1 k) ≤ quad nY tR y
    rw [← quad_def, quad_sub, ← quad_vm]
    --> ⊢ quad nY tR y - quad nP Dq (vm nY y tri) ≤ quad nY tR y
    exact sub_le_self _ (quad_nonneg (psd_moments (ex_nn D) fun i hi j hj => (vp_vp D hi hj).1) _)
  have a3 : HH (lc nY y ph) r + ∑ k ∈ range nT, vm nY y tL k * (fP k * ip (ff k) r) = ip (lc nY y res) r + ∑ k ∈ range nF, vm nY y tC k * ip (ff k) r := by
    rw [HH_lc D t1 _ hr, ip_lc t2 hr.weight, vm_sum, vm_sum]
    --> ⊢ ∑ i ∈ range nY, y i * HH (ph i) r + ∑ p ∈ range nY, y p * ∑ k ∈ range nT, tL p k * (fP k * ip (ff k) r) = ∑ i ∈ range nY, y i * ip (res i) r + ∑ p ∈ range nY, y p * ∑ k ∈ range nF, tC p k * ip (ff k) r
    simp only [HH_ph D _ hr, tC, add_mul, mul_add, sum_add_distrib, ite_mul, zero_mul, sum_lt (TF D), mul_assoc, add_assoc]
  have a4 : -2 * ip (lc nY y res) r ≤ kap2⁻¹ * quad nY tR y + kap2 * ip r r := by
    refine le_trans ?_ (add_le_add (mul_le_mul_of_nonneg_left a2 (inv_pos.2 h.1.2.1).le) le_rfl)
    --> ⊢ -2 * ip (lc nY y res) r ≤ kap2⁻¹ * ip (lc nY y res) (lc nY y res) + kap2 * ip r r
    simp only [ip, ← integral_const_mul]; rw [← integral_add (by fun_prop) (by fun_prop)]
    --> ⊢ ∫ (a : Space), -2 * (lc nY y res a * r a) ≤ ∫ (a : Space), kap2⁻¹ * (lc nY y res a * lc nY y res a) + kap2 * (r a * r a)
    refine integral_mono (by fun_prop) (by fun_prop) fun x => ?_
    --> x : Space
    --> ⊢ -2 * (lc nY y res x * r x) ≤ kap2⁻¹ * (lc nY y res x * lc nY y res x) + kap2 * (r x * r x)
    have := amgm (a := -lc nY y res x) (b := r x) h.1.2.1 (inv_mul_cancel₀ h.1.2.1.ne').ge
    --> this : 2 * (-lc nY y res x * r x) ≤ kap2⁻¹ * (-lc nY y res x) ^ 2 + kap2 * r x ^ 2
    dsimp only; linarith
  have a5 : ∑ j ∈ range nE, fM j * ip (ff j) u^2 = ∑ j ∈ range nT, ((fP j * vm nY y tL j^2 + fN j * t j^2 - 2 * (fN j * t j * vm nY y tL j)) + fP j * ip (ff j) r^2 + 2 * (vm nY y tL j * (fP j * ip (ff j) r)) - 2 * (fN j * t j * ip (ff j) r)) := by
    rw [← sum_lt (show nE ≤ nT from Nat.le_add_right _ _)]; refine sc fun j hj => ?_
    --> j : ℕ;  hj : j < nT
    --> ⊢ (if j < nE then fM j * ip (ff j) u ^ 2 else 0) = … - 2 * (fN j * t j * ip (ff j) r)
    have hj := hj.trans_le (TF D)
    --> hj : j < nF
    rw [er, ip_sub hu tφ (D.tf j hj), ip_lc' t1 (D.tf j hj).weight]
    --> ⊢ … = … + fP j * (ip (ff j) u - ∑ i ∈ range nY, y i * ip (ff j) (ph i)) ^ 2 + 2 * (vm nY y tL j * (fP j * (ip (ff j) u - ∑ i ∈ range nY, y i * ip (ff j) (ph i)))) - 2 * (fN j * t j * (ip (ff j) u - ∑ i ∈ range nY, y i * ip (ff j) (ph i)))
    simp only [tL_eq D _ hj, vm, t, fP, fN]; split_ifs <;> ring
  rw [sp u hu, HH_comm _ u, HH_comm _ u, sp _ tφ, sp _ hr, HH_comm r (lc _ _ _), a1, a5]
  --> ⊢ 0 ≤ quad nY tA y + HH (lc nY y ph) r + (HH (lc nY y ph) r + HH r r) + ∑ j ∈ range nT, (fP j * vm nY y tL j ^ 2 + fN j * t j ^ 2 - 2 * (fN j * t j * vm nY y tL j) + fP j * ip (ff j) r ^ 2 + 2 * (vm nY y tL j * (fP j * ip (ff j) r)) - 2 * (fN j * t j * ip (ff j) r))
  simp only [sub_mul, ite_mul, zero_mul, sum_lt (TF D), sum_add_distrib, sum_sub_distrib, ← mul_sum, div_eq_inv_mul] at A B ⊢
  --> A : … + kap2⁻¹ * quad nY tR y ≤ quad nY tA y + (∑ x ∈ range nT, fP x * vm nY y tL x ^ 2 + ∑ x ∈ range nT, fN x * t x ^ 2 - 2 * ∑ i ∈ range nT, fN i * t i * vm nY y tL i)
  --> B : 2 * (∑ i ∈ range nT, fN i * t i * ip (ff i) r - ∑ x ∈ range nF, vm nY y tC x * ip (ff x) r) + kap2 * ip r r ≤ …
  --> ⊢ 0 ≤ … + (∑ x ∈ range nT, fP x * vm nY y tL x ^ 2 + ∑ x ∈ range nT, fN x * t x ^ 2 - 2 * ∑ i ∈ range nT, fN i * t i * vm nY y tL i + ∑ x ∈ range nT, fP x * ip (ff x) r ^ 2 + 2 * ∑ i ∈ range nT, vm nY y tL i * (fP i * ip (ff i) r) - 2 * ∑ i ∈ range nT, fN i * t i * ip (ff i) r)
  linarith
end Z
end
end

-- Module Lo
def Lo.Facts : Prop :=
  ((∀ «A» : ℕ, «A» < (14 : ℕ) → (((0 : ℝ) < (Numerics.«hdy» «A»)) ∧ (∀ «j» : ℕ, «j» < (4 : ℕ) → ((0 : ℝ) < (Numerics.«sv» «A» «j»))))) ∧ (((0 : ℝ) < Numerics.«cKin») ∧ (((Numerics.«cKin» + ((8 : ℝ) * (∑ «A» ∈ Finset.range (14 : ℕ), (Numerics.«hdy» «A»)))) ≤ (1 : ℝ)) ∧ (((0 : ℕ) < Numerics.«nM») ∧ (((Numerics.«mesh» (0 : ℕ)) = (0 : ℝ)) ∧ (((Numerics.«mesh» Numerics.«nM») = (0 : ℝ)) ∧ (∀ «j» : ℕ, «j» < Numerics.«nO» → ((0 : ℝ) ≤ (Numerics.«occW» «j»))))))))) ∧
  (∀ «A» : ℕ, «A» < (14 : ℕ) → (∀ «i» : ℕ, «i» < Numerics.«nM» → ((Numerics.«eta» «A») ≤ ((Numerics.«rP» «A» (Numerics.«mesh» «i») (Numerics.«mesh» («i» + (1 : ℕ))) (0 : ℕ)) + (∑ «k» ∈ Finset.range (4 : ℕ), (min (0 : ℝ) (Numerics.«rP» «A» (Numerics.«mesh» «i») (Numerics.«mesh» («i» + (1 : ℕ))) («k» + (1 : ℕ))))))))) ∧
  True
section
noncomputable section
namespace Z
open QM Real Finset Numerics
def US (A : ℕ) (x : Space) := ∑ j ∈ range 4, cK * sgq A j * softCoulomb (1/√(sK+sv A j)) ‖x-pt (nX A)‖
def UU (x : Space) := ∑ A ∈ range 14, (US A x - nZ A / ‖x-pt (nX A)‖)
lemma wUU : Weight UU := by unfold UU US; /-> ⊢ Weight fun x => ∑ A ∈ range 14, (∑ j ∈ range 4, cK * sgq A j * softCoulomb (1 / √(sK + sv A j)) ‖x - pt (nX A)‖ - nZ A / ‖x - pt (nX A)‖) -/ fun_prop
lemma radial (D : DD) (h : Lo.Facts) : ∀ᵐ x, cKin * VV x + ∑ A ∈ range 14, eta A ≤ UU x + ∑ A ∈ range 14, hdy A * (1/‖x-pt (nX A)‖^2) := by
  obtain ⟨⟨a,-,-,m0,m1,m2,-⟩,b,-⟩ := h
  --> a : ∀ A < 14, 0 < hdy A ∧ ∀ j < 4, 0 < sv A j;  m0 : 0 < nM;  m1 : mesh 0 = 0;  m2 : mesh nM = 0
  --> b : ∀ A < 14, ∀ i < nM, eta A ≤ rP A (mesh i) (mesh (i + 1)) 0 + ∑ k ∈ range 4, min 0 (rP A (mesh i) (mesh (i + 1)) (k + 1))
  filter_upwards [ae_all_iff.2 fun A => volume.ae_ne (pt (nX A))] with x hx
  --> x : Space;  hx : ∀ (i : ℕ), x ≠ pt (nX i)
  have k := sle fun A hA => (((minorant_poles (hdy A) (-nZ A) (.inl (a A hA).1)).add (.sum (J := 4) fun j _ => minorant_soft (cK*sgq A j) (1/√(sK+sv A j)))).add
    (.sum fun b hb => minorant_gaussian (if own b = A then -cKin*gv b/√(π*gs b)^3 else 0) (one_div_pos.2 (D.s b (D.v b hb))).le)).le (g := mesh) (n := 4) (B := eta A) (b A hA) m0 m1.ge (norm_sub_pos_iff.2 (hx A)) (m1 ▸ norm_nonneg _) (.inl m2)
  --> k : ∑ i ∈ range 14, eta i ≤ ∑ i ∈ range 14, (hdy i / ‖x - pt (nX i)‖ ^ 2 + -nZ i / ‖x - pt (nX i)‖ + ∑ j ∈ range 4, cK * sgq i j * softCoulomb (1 / √(sK + sv i j)) ‖x - pt (nX i)‖ + ∑ j ∈ range nV, (if own j = i then -cKin * gv j / √(π * gs j) ^ 3 else 0) * rexp (-(1 / gs j) * ‖x - pt (nX i)‖ ^ 2))
  rw [sum_add_distrib, sum_comm, sc (n := nV) (g := fun b => -cKin * (gv b * gb b x)), ← mul_sum] at k
  --> k : ∑ i ∈ range 14, eta i ≤ ∑ x_1 ∈ range 14, (hdy x_1 / ‖x - pt (nX x_1)‖ ^ 2 + -nZ x_1 / ‖x - pt (nX x_1)‖ + ∑ j ∈ range 4, cK * sgq x_1 j * softCoulomb (1 / √(sK + sv x_1 j)) ‖x - pt (nX x_1)‖) + -cKin * ∑ i ∈ range nV, gv i * gb i x
  · simp only [UU, US, VV, lc, sum_add_distrib, sum_sub_distrib, neg_div, sum_neg_distrib, mul_one_div] at k ⊢; /-> k : ∑ i ∈ range 14, eta i ≤ ∑ x_1 ∈ range 14, hdy x_1 / ‖x - pt (nX x_1)‖ ^ 2 + -∑ x_1 ∈ range 14, nZ x_1 / ‖x - pt (nX x_1)‖ + ∑ x_1 ∈ range 14, … + …  ⊢ cKin * ∑ i ∈ range nV, gv i * gb i x + ∑ A ∈ range 14, eta A ≤ ∑ x_1 ∈ range 14, ∑ j ∈ range 4, cK * sgq x_1 j * softCoulomb (1 / √(sK + sv x_1 j)) ‖x - pt (nX x_1)‖ - ∑ x_1 ∈ range 14, nZ x_1 / ‖x - pt (nX x_1)‖ + ∑ x_1 ∈ range 14, hdy x_1 / ‖x - pt (nX x_1)‖ ^ 2 -/ linarith
  --> k : ∑ i ∈ range 14, eta i ≤ ∑ x_1 ∈ range 14, (hdy x_1 / ‖x - pt (nX x_1)‖ ^ 2 + -nZ x_1 / ‖x - pt (nX x_1)‖ + ∑ j ∈ range 4, cK * sgq x_1 j * softCoulomb (1 / √(sK + sv x_1 j)) ‖x - pt (nX x_1)‖) + ∑ y ∈ range nV, ∑ x_1 ∈ range 14, (if own y = x_1 then -cKin * gv y / √(π * gs y) ^ 3 else 0) * rexp (-(1 / gs y) * ‖x - pt (nX x_1)‖ ^ 2)
  --> ⊢ ∀ i < nV, ∑ x_1 ∈ range 14, (if own i = x_1 then -cKin * gv i / √(π * gs i) ^ 3 else 0) * rexp (-(1 / gs i) * ‖x - pt (nX x_1)‖ ^ 2) = -cKin * (gv i * gb i x)
  intro b hb
  --> b : ℕ;  hb : b < nV
  --> ⊢ ∑ x_1 ∈ range 14, (if own b = x_1 then -cKin * gv b / √(π * gs b) ^ 3 else 0) * rexp (-(1 / gs b) * ‖x - pt (nX x_1)‖ ^ 2) = -cKin * (gv b * gb b x)
  rw [gb, show gx b = nX (own b) by ext; simp [gx, hb], G_eq]; simp only [ite_mul, zero_mul, sum_ite_eq, mem_range, D.own b hb, if_true]; /-> ⊢ -cKin * gv b / √(π * gs b) ^ 3 * rexp (-(1 / gs b) * ‖x - pt (nX (own b))‖ ^ 2) = -cKin * (gv b * ((√(π * gs b) ^ 3)⁻¹ * rexp (-(1 / gs b) * ‖x - pt (nX (own b))‖ ^ 2))) -/ ring
lemma one2 (D : DD) (hc : Cv.Facts) (ho : Ob.Facts) (h : Lo.Facts) {u} (hu : Test u) :
    (∑ A ∈ range 14, eta A - cKin*vLim) * ∫ x, u x^2 ≤ form₁ UU u u + cKin * ∑ j ∈ range nE, fM j * ip (ff j) u^2 := by
  obtain ⟨a,c0,c1,-⟩ := h.1
  --> a : ∀ A < 14, 0 < hdy A ∧ ∀ j < 4, 0 < sv A j;  c0 : 0 < cKin
  --> c1 : cKin + 8 * ∑ A ∈ range 14, hdy A ≤ 1
  have A := mul_nonneg c0.le (onebody D hc ho hu.trial)
  --> A : 0 ≤ cKin * (HH u u + ∑ j ∈ range nE, fM j * ip (ff j) u ^ 2)
  have I : ∀ w, Weight w → HI (fun x => w x * u x^2) (∫ x, w x * u x^2) := fun w hw => ⟨by fun_prop, rfl⟩
  have B := (((I _ D.tV.weight).mul cKin).add (I (fun _ => ∑ A ∈ range 14, eta A) (by fun_prop))).le ((I _ wUU).add (HI.sum (n := 14) fun A _ => (I (fun x => 1/‖x-pt (nX A)‖^2) (by fun_prop)).mul (hdy A)))
    ((radial D h).mono fun x hx => by simp only [← mul_assoc, ← sum_mul, ← add_mul]; /-> x : Space;  hx : cKin * VV x + ∑ A ∈ range 14, eta A ≤ UU x + ∑ A ∈ range 14, hdy A * (1 / ‖x - pt (nX A)‖ ^ 2)  ⊢ (cKin * VV x + ∑ A ∈ range 14, eta A) * u x ^ 2 ≤ (UU x + ∑ i ∈ range 14, hdy i * (1 / ‖x - pt (nX i)‖ ^ 2)) * u x ^ 2 -/ gcongr)
  --> B : (cKin * ∫ (x : Space), VV x * u x ^ 2) + ∫ (x : Space), (∑ A ∈ range 14, eta A) * u x ^ 2 ≤ (∫ (x : Space), UU x * u x ^ 2) + ∑ i ∈ range 14, hdy i * ∫ (x : Space), 1 / ‖x - pt (nX i)‖ ^ 2 * u x ^ 2
  have C := sle fun A hA => mul_le_mul_of_nonneg_left (hardy hu (pt (nX A))) (a A hA).1.le
  --> C : ∑ i ∈ range 14, hdy i * ∫ (x : Space), 1 / ‖x - pt (nX i)‖ ^ 2 * u x ^ 2 ≤ ∑ i ∈ range 14, hdy i * (4 * ∫ (x : Space), gradSq u x)
  have E := mul_le_mul_of_nonneg_right c1 (show 0 ≤ ∫ x, gradSq u x by unfold gradSq; /-> ⊢ 0 ≤ ∫ (x : Space), ∑ k, pd (unit k) u x ^ 2 -/ positivity)
  --> E : (cKin + 8 * ∑ A ∈ range 14, hdy A) * ∫ (x : Space), gradSq u x ≤ 1 * ∫ (x : Space), gradSq u x
  rw [← sum_mul] at C; rw [integral_const_mul] at B
  --> B : … + (∑ A ∈ range 14, eta A) * ∫ (a : Space), u a ^ 2 ≤ …
  --> C : … ≤ (∑ i ∈ range 14, hdy i) * (4 * ∫ (x : Space), gradSq u x)
  rw [HH, form₁_self D.tV.weight hu.trial, ip_self] at A; rw [form₁_self wUU hu.trial]; /-> A : 0 ≤ cKin * ((((∫ (x : Space), gradSq u x) / 2 + ∫ (x : Space), VV x * u x ^ 2) + vLim * ∫ (x : Space), u x ^ 2) + …)  ⊢ … ≤ ((∫ (x : Space), gradSq u x) / 2 + ∫ (x : Space), UU x * u x ^ 2) + … -/ linarith
lemma pot (hb : Bz.Facts) (h : Lo.Facts) (x : Config 40) :
    eNuc - cK*(eSig/2+40/√(2*π*sK)) + ∑ i, UU (x i) + ∑ i, ∑ j ∈ Iio i, wrem ‖x i-x j‖ ≤ (molecule 40 20 nuclei).potential x := by
  have v := fun A hA => (h.1.1 A hA).2
  --> v : ∀ A < 14, ∀ j < 4, 0 < sv A j
  have := onsager_clouds x (fun _ => hb.1.1) (range 14 ×ˢ range 4) (fun a => sgq a.1 a.2) (fun a => pt (nX a.1)) (v := fun a => sv a.1 a.2)
    fun a ha => by simp only [mem_product, mem_range] at ha; /-> a : ℕ × ℕ;  ha : a.1 < 14 ∧ a.2 < 4  ⊢ 0 < sv a.1 a.2 -/ exact v _ ha.1 _ ha.2
  --> this : ∑ i, (∑ a ∈ range 14 ×ˢ range 4, sgq a.1 a.2 * softCoulomb (1 / √(sK + sv a.1 a.2)) ‖x i - pt (nX a.1)‖ - 1 / √(2 * π * sK)) - (∑ a ∈ range 14 ×ˢ range 4, ∑ b ∈ range 14 ×ˢ range 4, sgq a.1 a.2 * softCoulomb (1 / √(sv a.1 a.2 + sv b.1 b.2)) ‖pt (nX a.1) - pt (nX b.1)‖ * sgq b.1 b.2) / 2 ≤ ∑ i, ∑ j < i, softCoulomb (1 / √(sK + sK)) ‖x i - x j‖
  simp only [sum_product] at this
  --> this : ∑ x_1, (∑ x_2 ∈ range 14, ∑ x_3 ∈ range 4, sgq x_2 x_3 * softCoulomb (1 / √(sK + sv x_2 x_3)) ‖x x_1 - pt (nX x_2)‖ - 1 / √(2 * π * sK)) - (∑ x ∈ range 14, ∑ x_1 ∈ range 4, ∑ x_2 ∈ range 14, ∑ x_3 ∈ range 4, sgq x x_1 * softCoulomb (1 / √(sv x x_1 + sv x_2 x_3)) ‖pt (nX x) - pt (nX x_2)‖ * sgq x_2 x_3) / 2 ≤ …
  have e : eSig = ∑ A ∈ range 14, ∑ i ∈ range 4, ∑ B ∈ range 14, ∑ j ∈ range 4, sgq A i * softCoulomb (1/√(sv A i+sv B j)) ‖pt (nX A)-pt (nX B)‖ * sgq B j :=
    sc fun A hA => sc fun i hi => sc fun B hB => sc fun j hj => by rw [gC_soft (add_pos (v A hA i hi) (v B hB j hj)), dpt]
  rw [← e] at this
  --> this : … - eSig / 2 ≤ …
  have := mul_le_mul_of_nonneg_left this hb.1.2.1.le
  --> this : cK * (… - eSig / 2) ≤ cK * …
  have n : nuclearRepulsion nuclei = eNuc := by rw [nuc_eq, nuclearRepulsion_nucleiOf]; /-> ⊢ ∑ a ∈ range 14, ∑ b ∈ range a, nZ a * nZ b / √(∑ k ∈ range 3, (nX a k - nX b k) ^ 2) = eNuc -/ rfl
  simp only [molecule, coulomb, n]
  --> ⊢ … ≤ ∑ i, (∑ j < i, 1 / ‖x i - x j‖ - (List.map (fun n => n.1 / ‖x i - n.2‖) nuclei).sum) + eNuc
  simp only [nuc_eq, sum_nucleiOf, UU, US, wrem, muK, pt, sum_sub_distrib, mul_assoc cK, ← mul_sum, sum_const, card_univ, Fintype.card_fin, nsmul_eq_mul, Nat.cast_ofNat, mul_one_div (40:ℝ)] at this ⊢
  --> this : cK * (∑ x_1, ∑ x_2 ∈ range 14, ∑ x_3 ∈ range 4, sgq x_2 x_3 * softCoulomb (1 / √(sK + sv x_2 x_3)) ‖x x_1 - !₂[nX x_2 0, nX x_2 1, nX x_2 2]‖ - 40 / √(2 * π * sK) - eSig / 2) ≤ …
  --> ⊢ (long)
  linarith
lemma lower (D : DD) (hc : Cv.Facts) (ho : Ob.Facts) (hb : Bz.Facts) (hf : Fe.Facts) (h : Lo.Facts) : eLo ≤ quantity := by
  have R := regular_molecule 40 20 nuclei
  --> R : Regular (molecule 40 20 nuclei)
  refine R.le_groundEnergy_iff_states.2 fun ψ ⟨s, c, hP, n1⟩ => ?_
  --> ψ : (Fin 40 → Space) → ℝ;  x✝ : (molecule 40 20 nuclei).IsState ψ;  s : ContDiff ℝ (↑⊤) ψ
  --> c : HasCompactSupport ψ;  hP : (molecule 40 20 nuclei).Allowed ψ
  --> n1 : ∫ (x : Fin 40 → Space), ψ x ^ 2 = 1  ⊢ eLo ≤ (molecule 40 20 nuclei).energy ψ
  have hψ : Test ψ := ⟨s, c⟩
  have tf : ∀ j < nE, Rapid (ff j) := fun j hj => (D.tf j (Nat.lt_add_right _ hj)).rapid
  have dg : ∀ F : ℕ → ℕ → ℝ, ∑ a ∈ range nE, ∑ b ∈ range nE, (if a = b then cKin * fM a else 0) * F a b = cKin * ∑ a ∈ range nE, fM a * F a a := fun F => by
    --> F : ℕ → ℕ → ℝ
    --> ⊢ ∑ a ∈ range nE, ∑ b ∈ range nE, (if a = b then cKin * fM a else 0) * F a b = cKin * ∑ a ∈ range nE, fM a * F a a
    rw [mul_sum]; /-> ⊢ … = ∑ i ∈ range nE, cKin * (fM i * F i i) -/ exact sc fun a ha => by simp [ha, mul_assoc]
  have L := fun s => lift_spin (up := 20) (t := range nE) (M := fun a b => if a = b then cKin * fM a else 0) s (by simp) hψ wUU (fun j hj => tf j (mem_range.1 hj))
    fun u hu => (one2 D hc ho h hu).trans_eq (by rw [dg]; /-> s : ℕ;  u : Space → ℝ;  hu : Test u  ⊢ form₁ UU u u + cKin * ∑ j ∈ range nE, fM j * ip (ff j) u ^ 2 = form₁ UU u u + cKin * ∑ a ∈ range nE, fM a * ((∫ (y : Space), ff a y * u y) * ∫ (y : Space), ff a y * u y) -/ simp only [ip, sq])
  --> L : ∀ (s : ℕ), (↑(spinCount 40 20 s) * (∑ A ∈ range 14, eta A - cKin * vLim) * ∫ (x : Config 40), ψ x ^ 2) - ∑ a ∈ range nE, ∑ b ∈ range nE, (if a = b then cKin * fM a else 0) * spinRdm₁ 20 ψ s (ff a) (ff b) ≤ ∑ i with spin 20 i = s, ((∫ (x : Config 40), gradSqOf i ψ x) / 2 + ∫ (x : Config 40), UU (x i) * ψ x ^ 2)
  have A := add_spins (L 0) (L 1)
  have B := twobody D hb hf hP hψ n1
  --> B : cKin * ∑ a ∈ range 2, ∑ j ∈ range (5 * bn), fM j * spinRdm₁ 20 ψ a (ff j) (ff j) - ∑ A ∈ range 5, qC A ≤ ∑ i, ∑ j < i, ∫ (x : Config 40), wrem ‖x i - x j‖ * ψ x ^ 2
  have O : ∀ s, ∑ j ∈ range nO, fM (5*bn+j) * spinRdm₁ 20 ψ s (ff (5*bn+j)) (ff (5*bn+j)) ≤ ∑ j ∈ range nO, occW j * oN j := fun s => sle fun j hj => by
    --> s j : ℕ;  hj : j < nO
    --> ⊢ fM (5 * bn + j) * spinRdm₁ 20 ψ s (ff (5 * bn + j)) (ff (5 * bn + j)) ≤ occW j * oN j
    have l : 5*bn+j < nE := by unfold nE; /-> ⊢ 5 * bn + j < 5 * bn + nO -/ omega
    have := spinRdm₁_le s hP hψ.rapid (tf _ l)
    --> this : spinRdm₁ 20 ψ s (ff (5 * bn + j)) (ff (5 * bn + j)) ≤ (∫ (y : Space), ff (5 * bn + j) y ^ 2) * ∫ (x : Config 40), ψ x ^ 2
    rw [show fM (5*bn+j) = occW j by simp [fM]]
    --> ⊢ occW j * spinRdm₁ 20 ψ s (ff (5 * bn + j)) (ff (5 * bn + j)) ≤ occW j * oN j
    refine mul_le_mul_of_nonneg_left (this.trans_eq ?_) (h.1.2.2.2.2.2.2 j hj)
    --> ⊢ (∫ (y : Space), ff (5 * bn + j) y ^ 2) * ∫ (x : Config 40), ψ x ^ 2 = oN j
    rw [n1, mul_one, ← ip_self, ff, if_pos l, D.S2]; /-> ⊢ ∑ k ∈ range nP, fE (5 * bn + j) k * ∑ i ∈ range nP, fE (5 * bn + j) i * gS (nC + i) (nC + k) = oN j -/ simp [fE, oN]
  have O := mul_le_mul_of_nonneg_left (add_le_add (O 0) (O 1)) h.1.2.1.le
  --> O : cKin * (∑ j ∈ range nO, fM (5 * bn + j) * spinRdm₁ 20 ψ 0 (ff (5 * bn + j)) (ff (5 * bn + j)) + ∑ j ∈ range nO, fM (5 * bn + j) * spinRdm₁ 20 ψ 1 (ff (5 * bn + j)) (ff (5 * bn + j))) ≤ cKin * (∑ j ∈ range nO, occW j * oN j + ∑ j ∈ range nO, occW j * oN j)
  have I : ∀ w, Weight w → Integrable fun x => w x * ψ x^2 := fun w hw => by fun_prop
  have i1 := fun i => I (fun x => UU (x i)) (by have := wUU; /-> i : Fin 40;  this : Weight UU  ⊢ Weight fun x => UU (x i) -/ fun_prop)
  --> i1 : ∀ (i : Fin 40), Integrable (fun x => UU (x i) * ψ x ^ 2) volume
  have i2 := fun i j => I (fun x => wrem ‖x i-x j‖) (Weight.sub (by fun_prop) ((slow_softCoulomb muK (by fun_prop)).weight.const_mul _))
  --> i2 : ∀ (i j : Fin 40), Integrable (fun x => wrem ‖x i - x j‖ * ψ x ^ 2) volume
  have i3 := fun i => integrable_finsetSum (Iio i) fun j _ => i2 i j
  --> i3 : ∀ (i : Fin 40), Integrable (fun a => ∑ i_1 < i, wrem ‖a i - a i_1‖ * ψ a ^ 2) volume
  have P := (((HI.mul ⟨by fun_prop, n1⟩ (eNuc - cK*(eSig/2+40/√(2*π*sK)))).add ⟨integrable_finsetSum univ fun i _ => i1 i, integral_finsetSum _ fun i _ => i1 i⟩).add
    ⟨integrable_finsetSum univ fun i _ => i3 i, (integral_finsetSum _ fun i _ => i3 i).trans (sum_congr rfl fun i _ => integral_finsetSum _ fun j _ => i2 i j)⟩).le ⟨I _ R.weight, rfl⟩
    (.of_forall fun x => by simp only [← sum_mul, ← add_mul]; /-> x : Fin 40 → Space  ⊢ (eNuc - cK * (eSig / 2 + 40 / √(2 * π * sK)) + ∑ i, UU (x i) + ∑ i, ∑ i_1 < i, wrem ‖x i - x i_1‖) * ψ x ^ 2 ≤ (molecule 40 20 nuclei).potential x * ψ x ^ 2 -/ exact mul_le_mul_of_nonneg_right (pot hb h x) (sq_nonneg _))
  --> P : ((eNuc - cK * (eSig / 2 + 40 / √(2 * π * sK))) * 1 + ∑ i, ∫ (a : Fin 40 → Space), UU (a i) * ψ a ^ 2) + ∑ i, ∑ i_1 < i, ∫ (a : Fin 40 → Space), wrem ‖a i - a i_1‖ * ψ a ^ 2 ∂volume ≤ ∫ (x : Fin 40 → Space), (molecule 40 20 nuclei).potential x * ψ x ^ 2
  rw [energy_eq R.weight hψ.trial, eLo]
  --> ⊢ eNuc - cK * (eSig / 2 + 40 / √(2 * π * sK)) + 40 * (∑ A ∈ range 14, eta A - cKin * vLim) - ∑ A ∈ range 5, qC A - 2 * cKin * ∑ j ∈ range nO, occW j * oN j ≤ ∑ i, (∫ (x : Config 40), gradSqOf i ψ x) / (2 * (molecule 40 20 nuclei).mass i) + ∫ (x : Fin 40 → Space), (molecule 40 20 nuclei).potential x * ψ x ^ 2
  simp only [show ∀ i, (molecule 40 20 nuclei).mass i = 1 from fun _ => rfl, mul_one]
  --> ⊢ … ≤ ∑ x, (∫ (x_1 : Config 40), gradSqOf x ψ x_1) / 2 + …
  rw [dg, dg, n1, nE, sum_range_add _ (5*bn), sum_range_add _ (5*bn), sum_add_distrib, show spinCount 40 20 0 = 20 from rfl, show spinCount 40 20 1 = 20 from rfl] at A
  rw [sum_range_succ _ 1, sum_range_one] at B
  --> B : cKin * (∑ j ∈ range (5 * bn), fM j * spinRdm₁ 20 ψ 0 (ff j) (ff j) + ∑ j ∈ range (5 * bn), fM j * spinRdm₁ 20 ψ 1 (ff j) (ff j)) - ∑ A ∈ range 5, qC A ≤ …
  push_cast at A; linarith
end Z
end
end

-- Module Up
def Up.Facts : Prop :=
  (∀ «p» : ℕ, «p» < Numerics.«hn» → ((0 : ℝ) < (Numerics.«hs» «p»))) ∧
  (∀ «i» : ℕ, «i» < (20 : ℕ) → ((0 : ℝ) < (Numerics.«hW» «i» «i»))) ∧
  True
section
noncomputable section
namespace Z
open QM Real Finset Numerics
lemma upper (h : Up.Facts) : quantity ≤ eUp := by
  obtain ⟨h1, h2, -⟩ := h
  --> h1 : ∀ p < hn, 0 < hs p;  h2 : ∀ i < 20, 0 < hW i i
  let b : ℕ → Space → ℝ := fun p => G (hs p) (pt (hx p))
  have tb : ∀ p < hn, Trial (b p) := fun p hp => tG' (h1 p hp) _
  have bb : ∀ p < hn, ∀ q < hn, ∀ x, b p x * b q x = hS p q * G (hw p q) (pt (hP p q)) x := fun p hp q hq x => by
    --> p : ℕ;  hp : p < hn;  q : ℕ;  hq : q < hn;  x : Space
    --> ⊢ b p x * b q x = hS p q * G (hw p q) (pt (hP p q)) x
    rw [G_mul (h1 p hp) (h1 q hq), dpt, mid_pt]; /-> ⊢ gN (hs p + hs q) (gSq (hx p 0 - hx q 0) (hx p 1 - hx q 1) (hx p 2 - hx q 2)) * G (hs p * hs q / (hs p + hs q)) (pt fun k => gMean (hs p) (hs q) (hx p k) (hx q k)) x = hS p q * G (hw p q) (pt (hP p q)) x -/ rfl
  have w0 : ∀ p < hn, ∀ q < hn, 0 < hw p q := fun p hp q hq => by have := h1 p hp; have := h1 q hq; unfold hw; /-> p : ℕ;  hp : p < hn;  q : ℕ;  hq : q < hn;  this✝ : 0 < hs p;  this : 0 < hs q  ⊢ 0 < hs p * hs q / (hs p + hs q) -/ positivity
  have ho := orbitals_of_gramSchmidt (n := 20) (U := hU) tb hS hc hW (fun p hp q hq => by rw [GG (h1 p hp) (h1 q hq), dpt]; /-> p : ℕ;  hp : p < hn;  q : ℕ;  hq : q < hn  ⊢ gN (hs p + hs q) (gSq (hx p 0 - hx q 0) (hx p 1 - hx q 1) (hx p 2 - hx q 2)) = hS p q -/ rfl)
    (fun j _ i _ => by rw [hW]) (fun i p => by rw [hU]) h2
  --> ho : Orbitals 20 (combine hn b hU)
  obtain ⟨o1, o2, o3⟩ := occupy_spec (N := 40) ho ho rfl
  --> o1 : Trial (occupy 40 20 (combine hn b hU) (combine hn b hU))
  --> o2 : Pauli 20 (occupy 40 20 (combine hn b hU) (combine hn b hU))
  --> o3 : ∫ (x : Config 40), occupy 40 20 (combine hn b hU) (combine hn b hU) x ^ 2 = 1
  refine (regular_molecule 40 20 nuclei).groundEnergy_le ((smoothable_pauli 20).admits o1 o2) (by rw [o3]; simp) ?_
  --> ⊢ (molecule 40 20 nuclei).energy (occupy 40 20 (combine hn b hU) (combine hn b hU)) ≤ eUp * ∫ (x : Config 40), occupy 40 20 (combine hn b hU) (combine hn b hU) x ^ 2
  rw [o3, mul_one, ← form_self, (elements_molecule 40 20 nuclei).density tb (P := hD) (Q := hD) ho ho rfl (fun _ _ => rfl) (fun _ _ => rfl), eUp]
  refine add_le_add (le_of_eq (congrArg₂ _ ?_ (sc fun p hp => sc fun q hq => congrArg _ ?_))) (div_le_div_of_nonneg_right ?_ (by simp))
  --> ⊢ nuclearRepulsion nuclei = eNuc
  · rw [nuc_eq, nuclearRepulsion_nucleiOf]; rfl
  --> p : ℕ;  hp : p < hn;  q : ℕ;  hq : q < hn
  --> ⊢ form₁ (fun y => -(List.map (fun n => n.1 / ‖y - n.2‖) nuclei).sum) (b p) (b q) = hH p q
  · simp only [nuc_eq, sum_nucleiOf]
    --> ⊢ form₁ (fun y => -∑ x ∈ range 14, nZ x / ‖y - !₂[nX x 0, nX x 1, nX x 2]‖) (b p) (b q) = hH p q
    rw [formG (h1 p hp) _ (by clear * -; fun_prop) (tb q hq), LGG (h1 p hp) (h1 q hq), dpt, hH]
    --> ⊢ (∫ (x : Space), (-∑ x_1 ∈ range 14, nZ x_1 / ‖x - !₂[nX x_1 0, nX x_1 1, nX x_1 2]‖) * (G (hs p) (pt (hx p)) x * b q x)) - gL (hs p + hs q) (gSq (hx p 0 - hx q 0) (hx p 1 - hx q 1) (hx p 2 - hx q 2)) / 2 = -gL (hs p + hs q) (gSq (hx p 0 - hx q 0) (hx p 1 - hx q 1) (hx p 2 - hx q 2)) / 2 - hS p q * ∑ a ∈ range 14, nZ a * gC (hw p q) (gSq (hP p q 0 - nX a 0) (hP p q 1 - nX a 1) (hP p q 2 - nX a 2))
    have := tG' (w0 p hp q hq) (pt (hP p q))
    --> this : Trial (G (hw p q) (pt (hP p q)))
    have e : ∀ x, -(∑ a ∈ range 14, nZ a / ‖x - pt (nX a)‖) * (b p x * b q x) = -hS p q * ∑ a ∈ range 14, nZ a * (1/‖x - pt (nX a)‖ * G (hw p q) (pt (hP p q)) x) := fun x => by
      --> x : Space
      --> ⊢ (-∑ a ∈ range 14, nZ a / ‖x - pt (nX a)‖) * (b p x * b q x) = -hS p q * ∑ a ∈ range 14, nZ a * (1 / ‖x - pt (nX a)‖ * G (hw p q) (pt (hP p q)) x)
      simp only [bb p hp q hq, neg_mul, sum_mul, mul_sum]; rw [sum_neg_distrib]; congr 1; /-> ⊢ ∑ i ∈ range 14, nZ i / ‖x - pt (nX i)‖ * (hS p q * G (hw p q) (pt (hP p q)) x) = ∑ x_1 ∈ range 14, hS p q * (nZ x_1 * (1 / ‖x - pt (nX x_1)‖ * G (hw p q) (pt (hP p q)) x)) -/ exact sc fun _ _ => by ring
    erw [integral_congr_ae (.of_forall e)]
    --> ⊢ (∫ (a : Space), -hS p q * ∑ a_1 ∈ range 14, nZ a_1 * (1 / ‖a - pt (nX a_1)‖ * G (hw p q) (pt (hP p q)) a)) - … = …
    rw [integral_const_mul, integral_finsetSum _ (by clear * - this; intros; /-> a✝ : i✝ ∈ range 14  ⊢ Integrable (fun a => nZ i✝ * (1 / ‖a - pt (nX i✝)‖ * G (hw p q) (pt (hP p q)) a)) volume -/ fun_prop)]
    --> ⊢ (-hS p q * ∑ i ∈ range 14, ∫ (a : Space), nZ i * (1 / ‖a - pt (nX i)‖ * G (hw p q) (pt (hP p q)) a)) - … = …
    simp only [integral_const_mul, G_nuc (w0 p hp q hq), dpt]; /-> ⊢ -hS p q * ∑ x ∈ range 14, nZ x * gC (hw p q) (gSq (hP p q 0 - nX x 0) (hP p q 1 - nX x 1) (hP p q 2 - nX x 2)) - … = … -/ ring
  --> ⊢ ∑ p ∈ range hn, ∑ q ∈ range hn, ∑ r ∈ range hn, ∑ s ∈ range hn, ((hD p q + hD p q) * (hD r s + hD r s) - hD p s * hD q r - hD p s * hD q r) * ∫ (y : Space) (z : Space), (b p * b q) y * (b r * b s) z / ‖y - z‖ ≤ ∑ p ∈ range hn, ∑ r ∈ range (p + 1), two p r * ∑ q ∈ range (p + 1), two p q * ∑ s ∈ range (r + 1), two r s * hV p q r s
  have s1 : ∀ p q, hD p q = hD q p := fun p q => by simp only [hD, mul_comm]
  have s2 : ∀ p q, hS p q = hS q p := fun p q => by rw [hS, hS, gSq_comm, add_comm]
  have s3 : ∀ p q, hw p q = hw q p := fun p q => by unfold hw; /-> p q : ℕ  ⊢ hs p * hs q / (hs p + hs q) = hs q * hs p / (hs q + hs p) -/ ring
  have s4 : ∀ p q, hP p q = hP q p := fun p q => by ext; unfold hP gMean; /-> p q x✝ : ℕ  ⊢ (hs q * hx p x✝ + hs p * hx q x✝) / (hs p + hs q) = (hs p * hx q x✝ + hs q * hx p x✝) / (hs q + hs p) -/ ring
  let I p q r s := hS p q * hS r s * gC (hw p q + hw r s) (‖pt (hP p q) - pt (hP r s)‖^2)
  have i1 : ∀ p q r s, I p q r s = I p q s r := fun p q r s => by simp only [I, s2 r s, s3 r s, s4 r s]
  have i2 : ∀ p q r s, I p q r s = I r s p q := fun p q r s => by simp only [I]; rw [norm_sub_rev, add_comm]; /-> p q r s : ℕ  ⊢ hS p q * hS r s * gC (hw r s + hw p q) (‖pt (hP r s) - pt (hP p q)‖ ^ 2) = hS r s * hS p q * gC (hw r s + hw p q) (‖pt (hP r s) - pt (hP p q)‖ ^ 2) -/ ring
  have T : ∀ p q r s, hT p q r s = (4*hD p q*hD r s - hD p s*hD q r - hD p r*hD q s) * I p q r s := fun p q r s => by simp only [hT, I, dpt]; /-> p q r s : ℕ  ⊢ (4 * hD p q * hD r s - hD p s * hD q r - hD p r * hD q s) * hS p q * hS r s * gC (hw p q + hw r s) (gSq (hP p q 0 - hP r s 0) (hP p q 1 - hP r s 1) (hP p q 2 - hP r s 2)) = (4 * hD p q * hD r s - hD p s * hD q r - hD p r * hD q s) * (hS p q * hS r s * gC (hw p q + hw r s) (gSq (hP p q 0 - hP r s 0) (hP p q 1 - hP r s 1) (hP p q 2 - hP r s 2))) -/ ring
  have t1 : ∀ p q r s, hT p q r s = hT p q s r := fun p q r s => by rw [T, T, i1, s1 r s]; /-> p q r s : ℕ  ⊢ (4 * hD p q * hD s r - hD p s * hD q r - hD p r * hD q s) * I p q s r = (4 * hD p q * hD s r - hD p r * hD q s - hD p s * hD q r) * I p q s r -/ ring
  have t2 : ∀ p q r s, hT p q r s = hT r s p q := fun p q r s => by rw [T, T, i2, s1 p s, s1 q r, s1 p r, s1 q s]; /-> p q r s : ℕ  ⊢ (4 * hD p q * hD r s - hD s p * hD r q - hD r p * hD s q) * I r s p q = (4 * hD r s * hD p q - hD r q * hD s p - hD r p * hD s q) * I r s p q -/ ring
  have tw : ∀ p q, (if q = p then (1:ℝ) else 2) = two p q := fun p q => by simp [two]
  have t0 : ∀ p q, 0 ≤ two p q := fun p q => by rw [← tw]; /-> p q : ℕ  ⊢ 0 ≤ if q = p then 1 else 2 -/ positivity
  calc _ = ∑ p ∈ range hn, ∑ q ∈ range hn, ∑ r ∈ range hn, ∑ s ∈ range hn, hT p q r s := by
        refine sc fun p hp => sc fun q hq => ?_
        --> p : ℕ;  hp : p < hn;  q : ℕ;  hq : q < hn
        --> ⊢ ∑ r ∈ range hn, ∑ s ∈ range hn, ((hD p q + hD p q) * (hD r s + hD r s) - hD p s * hD q r - hD p s * hD q r) * ∫ (y : Space) (z : Space), (b p * b q) y * (b r * b s) z / ‖y - z‖ = ∑ r ∈ range hn, ∑ s ∈ range hn, hT p q r s
        trans ∑ r ∈ range hn, ∑ s ∈ range hn, (hT p q r s + (hD p r*hD q s*I p q r s - hD p s*hD q r*I p q s r))
        --> ⊢ … = ∑ r ∈ range hn, ∑ s ∈ range hn, (hT p q r s + (hD p r * hD q s * I p q r s - hD p s * hD q r * I p q s r))
        · refine sc fun r hr => sc fun s hs => ?_
          --> r : ℕ;  hr : r < hn;  s : ℕ;  hs : s < hn  ⊢ … = hT p q r s + …
          simp only [Pi.mul_apply, bb p hp q hq, bb r hr s hs]
          --> ⊢ … * ∫ (y : Space) (z : Space), hS p q * G (hw p q) (pt (hP p q)) y * (hS r s * G (hw r s) (pt (hP r s)) z) / ‖y - z‖ = …
          rw [rep_mul, G_rep (w0 p hp q hq) (w0 r hr s hs), T, i1 p q s r]; simp only [I]; /-> ⊢ … * (hS p q * hS r s * gC (hw p q + hw r s) (‖pt (hP p q) - pt (hP r s)‖ ^ 2)) = (4 * hD p q * hD r s - hD p s * hD q r - hD p r * hD q s) * (hS p q * hS r s * gC (hw p q + hw r s) (‖pt (hP p q) - pt (hP r s)‖ ^ 2)) + (hD p r * hD q s * (hS p q * hS r s * gC (hw p q + hw r s) (‖pt (hP p q) - pt (hP r s)‖ ^ 2)) - hD p s * hD q r * (hS p q * hS r s * gC (hw p q + hw r s) (‖pt (hP p q) - pt (hP r s)‖ ^ 2))) -/ ring
        --> ⊢ ∑ r ∈ range hn, ∑ s ∈ range hn, (hT p q r s + (hD p r * hD q s * I p q r s - hD p s * hD q r * I p q s r)) = …
        · simp only [sum_add_distrib, sum_sub_distrib, add_eq_left, sub_eq_zero]; /-> ⊢ ∑ x ∈ range hn, ∑ x_1 ∈ range hn, hD p x * hD q x_1 * I p q x x_1 = ∑ x ∈ range hn, ∑ x_1 ∈ range hn, hD p x_1 * hD q x * I p q x_1 x -/ exact sum_comm
    _ = ∑ p ∈ range hn, ∑ r ∈ range hn, ∑ q ∈ range (p+1), two p q * ∑ s ∈ range (r+1), two r s * hT p q r s := by
        rw [sym_sum _ fun p q => sc fun r _ => sc fun s _ => by rw [t2, t1, t2]]
        --> ⊢ ∑ p ∈ range hn, ∑ q ∈ range (p + 1), (if q = p then 1 else 2) * ∑ i ∈ range hn, ∑ i_1 ∈ range hn, hT p q i i_1 = …
        refine sc fun p _ => ?_
        --> p : ℕ;  x✝ : p < hn
        --> ⊢ ∑ q ∈ range (p + 1), (if q = p then 1 else 2) * ∑ i ∈ range hn, ∑ i_1 ∈ range hn, hT p q i i_1 = ∑ r ∈ range hn, ∑ q ∈ range (p + 1), two p q * ∑ s ∈ range (r + 1), two r s * hT p q r s
        rw [sum_comm]; refine sc fun q _ => ?_
        --> q : ℕ;  x✝ : q < p + 1  ⊢ … = ∑ x ∈ range hn, two p q * ∑ s ∈ range (x + 1), two x s * hT p q x s
        rw [sym_sum _ (t1 p q), mul_sum]; /-> ⊢ ∑ i ∈ range hn, (if q = p then 1 else 2) * ∑ q_1 ∈ range (i + 1), (if q_1 = i then 1 else 2) * hT p q i q_1 = … -/ simp only [tw]
    _ ≤ _ := by
        rw [sym_sum _ fun p r => by simp only [mul_sum]; rw [sum_comm]; /-> p r : ℕ  ⊢ ∑ y ∈ range (r + 1), ∑ x ∈ range (p + 1), two p x * (two r y * hT p x r y) = ∑ x ∈ range (r + 1), ∑ i ∈ range (p + 1), two r x * (two p i * hT r x p i) -/ exact sc fun _ _ => sc fun _ _ => by rw [t2]; /-> x✝² : x✝³ < r + 1;  x✝ : x✝¹ < p + 1  ⊢ two p x✝¹ * (two r x✝³ * hT r x✝³ p x✝¹) = two r x✝³ * (two p x✝¹ * hT r x✝³ p x✝¹) -/ ring]
        --> ⊢ ∑ p ∈ range hn, ∑ q ∈ range (p + 1), (if q = p then 1 else 2) * ∑ q_1 ∈ range (p + 1), two p q_1 * ∑ s ∈ range (q + 1), two q s * hT p q_1 q s ≤ …
        simp only [tw]
        --> ⊢ ∑ x ∈ range hn, ∑ x_1 ∈ range (x + 1), two x x_1 * ∑ q ∈ range (x + 1), two x q * ∑ s ∈ range (x_1 + 1), two x_1 s * hT x q x_1 s ≤ …
        refine sle fun p hp => sle fun r hr => mul_le_mul_of_nonneg_left (sle fun q hq => mul_le_mul_of_nonneg_left (sle fun s hs => mul_le_mul_of_nonneg_left ?_ (t0 _ _)) (t0 _ _)) (t0 _ _)
        --> p : ℕ;  hp : p < hn;  r : ℕ;  hr : r < p + 1;  q : ℕ;  hq : q < p + 1;  s : ℕ;  hs : s < r + 1
        --> ⊢ hT p q r s ≤ hV p q r s
        simp only [hV]; split_ifs
        --> h✝ : hB p q r s < hTol  ⊢ hT p q r s ≤ hB p q r s
        · refine (le_abs_self _).trans ?_
          --> ⊢ |hT p q r s| ≤ hB p q r s
          rw [hT, hB, abs_mul, ← dpt, ← gC_soft (add_pos (w0 p hp q (by omega)) (w0 r (by omega) s (by omega)))]
          --> ⊢ |(4 * hD p q * hD r s - hD p s * hD q r - hD p r * hD q s) * hS p q * hS r s| * |softCoulomb (1 / √(hw p q + hw r s)) ‖pt (hP p q) - pt (hP r s)‖| ≤ |(4 * hD p q * hD r s - hD p s * hD q r - hD p r * hD q s) * hS p q * hS r s| * (2 / (rtPi * √(hw p q + hw r s)))
          exact mul_le_mul_of_nonneg_left ((abs_softCoulomb_le (by positivity) _).trans_eq (by unfold rtPi; ring)) (abs_nonneg _)
        --> h✝ : ¬hB p q r s < hTol  ⊢ hT p q r s ≤ hT p q r s
        · rfl
end Z
end
end

-- Module Main
def Main.Facts : Prop :=
  ((-(220.449 : ℝ)) ≤ (Numerics.«eLo»)) ∧
  ((Numerics.«eUp») < (-(211.1711 : ℝ))) ∧
  True
theorem Facts.Da (h : _root_.Facts) : Da.Facts :=
  ⟨h.1, trivial⟩
theorem Facts.Bz (h : _root_.Facts) : Bz.Facts :=
  ⟨h.2.1, h.2.2.1, h.2.2.2.1, h.2.2.2.2.1, h.2.2.2.2.2.1, h.2.2.2.2.2.2.1, trivial⟩
theorem Facts.Fe (h : _root_.Facts) : Fe.Facts :=
  ⟨h.2.2.2.2.2.2.2.1, h.2.2.2.2.2.2.2.2.1, h.2.2.2.2.2.2.2.2.2.1, trivial⟩
theorem Facts.Cv (h : _root_.Facts) : Cv.Facts :=
  ⟨h.2.2.2.2.2.2.2.2.2.2.1, h.2.2.2.2.2.2.2.2.2.2.2.1, h.2.2.2.2.2.2.2.2.2.2.2.2.1, h.2.2.2.2.2.2.2.2.2.2.2.2.2.1, trivial⟩
theorem Facts.Ob (h : _root_.Facts) : Ob.Facts :=
  ⟨h.2.2.2.2.2.2.2.2.2.2.2.2.2.2.1, h.2.2.2.2.2.2.2.2.2.2.2.2.2.2.2.1, h.2.2.2.2.2.2.2.2.2.2.2.2.2.2.2.2.1, h.2.2.2.2.2.2.2.2.2.2.2.2.2.2.2.2.2.1, h.2.2.2.2.2.2.2.2.2.2.2.2.2.2.2.2.2.2.1, trivial⟩
theorem Facts.Lo (h : _root_.Facts) : Lo.Facts :=
  ⟨h.2.2.2.2.2.2.2.2.2.2.2.2.2.2.2.2.2.2.2.1, h.2.2.2.2.2.2.2.2.2.2.2.2.2.2.2.2.2.2.2.2.1, trivial⟩
theorem Facts.Up (h : _root_.Facts) : Up.Facts :=
  ⟨h.2.2.2.2.2.2.2.2.2.2.2.2.2.2.2.2.2.2.2.2.2.1, h.2.2.2.2.2.2.2.2.2.2.2.2.2.2.2.2.2.2.2.2.2.2.1, trivial⟩
theorem Facts.Main (h : _root_.Facts) : Main.Facts := …  -- left out, as it's much like another proof
section
theorem main : Facts → Claim (-220.449) ∧ ¬Claim (-211.1711) := fun h =>
  ⟨h.Main.1.trans (Z.lower (Z.dd h.Da) h.Cv h.Ob h.Bz h.Fe h.Lo),
    not_le.2 ((Z.upper h.Up).trans_lt h.Main.2.1)⟩
end
```
